# Energy of the cluster BeLiH₄⁻: bounds proved in Lean

## Problem

I want rigorous lower and upper bounds on the ground-state energy of the cluster BeLiH₄⁻, in hartree. It has 12 electrons, whose total spin is free. The Hamiltonian is the nonrelativistic Coulomb one, with fixed point nuclei, and the energy includes their repulsion. The Lean file below gives their positions in bohr.

## Result

The exact value is between -31.998 and -24.4029. The bounds differ by 24% of the size of the lower one.

## The claim in Lean 4

```lean
import Mathlib

open MeasureTheory

abbrev Space := EuclideanSpace ℝ (Fin 3)

/-- `N` quantum particles: their masses, their potential energy, and a condition on their wave function. -/
structure Particles (N : ℕ) where
  mass : Fin N → ℝ
  potential : (Fin N → Space) → ℝ
  Allowed : ((Fin N → Space) → ℝ) → Prop

def Particles.IsState {N : ℕ} (S : Particles N) (ψ : (Fin N → Space) → ℝ) : Prop :=
  ContDiff ℝ (⊤ : ℕ∞) ψ ∧ HasCompactSupport ψ ∧ S.Allowed ψ ∧ ∫ x, ψ x ^ 2 = 1

noncomputable def kinetic {N : ℕ} (mass : Fin N → ℝ) (ψ : (Fin N → Space) → ℝ)
    (x : Fin N → Space) : ℝ :=
  ∑ i, ∑ k, fderiv ℝ ψ x (Pi.single i (EuclideanSpace.single k 1)) ^ 2 / (2 * mass i)

noncomputable def Particles.energy {N : ℕ} (S : Particles N) (ψ : (Fin N → Space) → ℝ) : ℝ :=
  ∫ x, (kinetic S.mass ψ x + S.potential x * ψ x ^ 2)

noncomputable def Particles.groundEnergy {N : ℕ} (S : Particles N) : ℝ :=
  sInf (S.energy '' {ψ | S.IsState ψ})

/-- The Pauli principle for electrons, of which the first `up` have spin up and the rest spin down. -/
def Pauli {N : ℕ} (up : ℕ) (ψ : (Fin N → Space) → ℝ) : Prop :=
  ∀ i j : Fin N, i ≠ j → (i.val < up ↔ j.val < up) → ∀ x, ψ (x ∘ Equiv.swap i j) = -ψ x

/-- The Coulomb energy of electrons at `x`, among nuclei given as (charge, position). -/
noncomputable def coulomb {N : ℕ} (nuclei : List (ℝ × Space)) (x : Fin N → Space) : ℝ :=
  ∑ i, ((∑ j ∈ Finset.Iio i, 1 / ‖x i - x j‖) - (nuclei.map fun n => n.1 / ‖x i - n.2‖).sum)

/-- The Coulomb repulsion of the nuclei, with each pair counted once. -/
noncomputable def nuclearRepulsion : List (ℝ × Space) → ℝ
  | [] => 0
  | n :: rest => (rest.map fun m => n.1 * m.1 / ‖n.2 - m.2‖).sum + nuclearRepulsion rest

/-- `N` electrons, `up` of them with spin up, among fixed nuclei. -/
noncomputable def molecule (N up : ℕ) (nuclei : List (ℝ × Space)) : Particles N where
  mass _ := 1
  potential x := coulomb nuclei x + nuclearRepulsion nuclei
  Allowed := Pauli up

/-- The same particles, with a further condition on their wave function. -/
def Particles.restrict {N : ℕ} (S : Particles N) (P : ((Fin N → Space) → ℝ) → Prop) : Particles N :=
  { S with Allowed := fun ψ => S.Allowed ψ ∧ P ψ }

/-- The same particles, with `V` added to their potential energy. -/
def Particles.perturb {N : ℕ} (S : Particles N) (V : (Fin N → Space) → ℝ) : Particles N :=
  { S with potential := fun x => S.potential x + V x }

/-- The energy levels, by the min-max principle. They are counted from 0, with multiplicity. -/
noncomputable def Particles.level {N : ℕ} (S : Particles N) (k : ℕ) : ℝ :=
  sInf {E | ∃ ψ : Fin (k + 1) → (Fin N → Space) → ℝ, ∀ c : Fin (k + 1) → ℝ, ∑ a, c a ^ 2 = 1 →
    S.IsState (∑ a, c a • ψ a) ∧ S.energy (∑ a, c a • ψ a) ≤ E}

noncomputable def mean {N : ℕ} (f ψ : (Fin N → Space) → ℝ) : ℝ :=
  ∫ x, f x * ψ x ^ 2

/-- The value of `A` in the ground state, or its least value if there are several: the lower limit of
`A ψ` as the energy of `ψ` tends to the lowest. -/
noncomputable def Particles.groundValue {N : ℕ} (S : Particles N) (A : ((Fin N → Space) → ℝ) → ℝ) : ℝ :=
  sSup {a | ∃ ε > 0, ∀ ψ, S.IsState ψ → S.energy ψ ≤ S.groundEnergy + ε → a ≤ A ψ}

noncomputable def nuclei : List (ℝ × Space) :=
  [(4, !₂[0, 0, 1.973]), (3, !₂[0, 0, -2.525]), (1, !₂[0, 0, -5.739]),
   (1, !₂[0, -2.179, 0.42]), (1, !₂[0, 0, 4.583]), (1, !₂[0, 2.179, 0.42])]

noncomputable def quantity : ℝ :=
  (molecule 12 6 nuclei).groundEnergy

def Claim (bound : ℝ) : Prop :=
  bound ≤ quantity
```

## Numerical facts

These assertions were checked in ball arithmetic. The proof assumes them, as the proposition `Facts` about exact real numbers, with their definitions in the namespace `Numerics`. A body of `...` stands for an array in the certificate.

```python
# Left out here: 88 repetitive lines, which define qm_gauss_derivative, qm_gauss_coefficient, qm_boys_down, qm_hermite_coulomb, qm_expansion, qm_product, qm_overlap, qm_slopes, qm_triple, qm_cell, qm_below_gaussian, qm_below_shell and more.

def gh(a: Nat, k: Nat) -> Real: ...
def ZZ(a: Nat) -> Real:
    return real(4) if a==0 else real(3) if a==1 else real(1) if a<6 else real(0)
def XX(a: Nat, k: Nat) -> Real:
    return gh(a,k) if 5<a else real(0) if k==0 else (real(-2.179) if a==3 else real(2.179) if a==5 else real(0)) if k==1 else real(1.973) if a==0 else real(-2.525) if a==1 else real(-5.739) if a==2 else real(4.583) if a==4 else real(0.42)
enuc = sum(ZZ(a)*ZZ(b)/sqrt(sum((XX(a,k)-XX(b,k))**2 for k in range(3))) for a in range(6) for b in range(a))
assert 0<show(enuc)

def bm() -> Nat: ...
def ba(i: Nat) -> Real: ...
def bx(i: Nat,k: Nat) -> Real: ...
def bc(i: Nat,k: Nat) -> Real: ...
nb=bm()
def ov(i: Nat,j: Nat,k: Nat) -> Real:
    return qm_overlap(ba(i),bx(i,k),0,ba(j),bx(j,k),0)
def sl(i: Nat,j: Nat,k: Nat) -> Real:
    return qm_slopes(ba(i),bx(i,k),0,ba(j),bx(j,k),0)
@table(nb,nb,3)
def pr(i: Nat,j: Nat,k: Nat) -> Real:
    return qm_product(ba(i),bx(i,k),0,ba(j),bx(j,k),0,0)
@table(nb,nb,3)
def pc(i: Nat,j: Nat,k: Nat) -> Real:
    return (ba(i)*bx(i,k)+ba(j)*bx(j,k))/(ba(i)+ba(j))
def bS(i: Nat,j: Nat) -> Real:
    return ov(i,j,0)*ov(i,j,1)*ov(i,j,2)
def bV(i: Nat,j: Nat,a: Nat) -> Real:
    return 2*pi/(ba(i)+ba(j))*(pr(i,j,0)*(pr(i,j,1)*(pr(i,j,2)*boys(0,(ba(i)+ba(j))*sum((pc(i,j,k)-XX(a,k))**2 for k in range(3))))))
def bH(i: Nat,j: Nat) -> Real:
    return (sl(i,j,0)*ov(i,j,1)*ov(i,j,2)+ov(i,j,0)*sl(i,j,1)*ov(i,j,2)+ov(i,j,0)*ov(i,j,1)*sl(i,j,2))/2-sum(ZZ(a)*bV(i,j,a) for a in range(6))
def bG(i: Nat,j: Nat,r: Nat,s: Nat) -> Real:
    p=ba(i)+ba(j)
    q=ba(r)+ba(s)
    return 2*pi**2*sqrt(pi/(p+q))/(p*q)*(pr(i,j,0)*(pr(i,j,1)*(pr(i,j,2)*(pr(r,s,0)*(pr(r,s,1)*(pr(r,s,2)*boys(0,p*q/(p+q)*sum((pc(i,j,k)-pc(r,s,k))**2 for k in range(3)))))))))
@table(nb,nb,nb,nb)
def bT(i: Nat,j: Nat,r: Nat,s: Nat) -> Real:
    return bG(i,j,r,s) if j<=i and s<=r and r<=i else real(0)
def bD(i: Nat,j: Nat,r: Nat,s: Nat) -> Real:
    return bT(i,j,r,s) if r<=i else bT(r,s,i,j)
def bE(i: Nat,j: Nat,r: Nat,s: Nat) -> Real:
    return bD(i,j,r,s) if s<=r else bD(i,j,s,r)
def bF(i: Nat,j: Nat,r: Nat,s: Nat) -> Real:
    return bE(i,j,r,s) if j<=i else bE(j,i,r,s)
@table(6,6)
def bW(i: Nat,j: Nat) -> Real:
    return sum(bc(j,p)*sum(bS(p,q)*bc(i,q) for q in range(nb)) for p in range(nb))-sum(bW(k,j)*bW(k,i)/bW(k,k) for k in range(i))
@table(6,nb)
def bU(i: Nat,p: Nat) -> Real:
    return (bc(i,p)-sum(bW(k,i)/sqrt(bW(k,k))*bU(k,p) for k in range(i)))/sqrt(bW(i,i))
@table(nb,nb)
def bP(p: Nat,q: Nat) -> Real:
    return sum(bU(i,p)*bU(i,q) for i in range(6))
eup=enuc+sum((bP(p,q)+bP(p,q))*bH(p,q) for p in range(nb) for q in range(nb))+sum(((bP(p,q)+bP(p,q))*(bP(r,s)+bP(r,s))-bP(p,s)*bP(q,r)-bP(p,s)*bP(q,r))*bF(p,q,r,s) for p in range(nb) for q in range(nb) for r in range(nb) for s in range(nb))/2
assert all(0<ba(i) for i in range(nb))
assert all(0<bW(i,i) for i in range(6))

def NN(f: Nat) -> Nat: ...
def CC(f: Nat,j: Nat) -> Real: ...
def A0(f: Nat,j: Nat) -> Real: ...
def ee() -> Real: ...
@table(80,80)
def AA(f: Nat,j: Nat) -> Real:
    return max(A0(f,j),0.000000000001)
def GG(f: Nat,s: Real) -> Real:
    return sum(CC(f,j)*exp(-AA(f,j)*s) for j in range(NN(f)))
def GD(f: Nat,s: Real) -> Real:
    return sum(-AA(f,j)*CC(f,j)*exp(-AA(f,j)*s) for j in range(NN(f)))
def GR(f: Nat,s: Real) -> Real:
    return sum(abs(CC(f,j))*AA(f,j)**2*exp(-AA(f,j)*s) for j in range(NN(f)))
def pick(x: Real,y: Real,z: Real,k: Nat) -> Real:
    return x if k==0 else y if k==1 else z
def merr(v: Real,l: Real,e: Real,w: Real,m: Real,f: Real) -> Real:
    return abs(v)*f+abs(w)*e+(l+e)*(m+f)
def cell(x: Real,y: Real,z: Real,h: Real) -> Real:
    @table(9,3)
    def dx(a: Nat,k: Nat) -> Real:
        return pick(x,y,z,k)-XX(a,k)
    @table(9)
    def ss(a: Nat) -> Real:
        return sum(dx(a,k)**2 for k in range(3))
    @table(9)
    def lo(a: Nat) -> Real:
        return sum(max(abs(dx(a,k))-h,0)**2 for k in range(3))
    @table(9)
    def de(a: Nat) -> Real:
        return sum(2*abs(dx(a,k))*h+h**2 for k in range(3))
    @table(3,9)
    def dd(f: Nat,a: Nat) -> Real:
        return GD(10+20*f+a,ss(a))
    @table(3,9)
    def gv(f: Nat,a: Nat) -> Real:
        return GG(10+20*f+a,ss(a))
    @table(3,9,3)
    def gd(f: Nat,a: Nat,j: Nat) -> Real:
        return 2*dd(f,a)*dx(a,j)
    @table(3,9)
    def ge(f: Nat,a: Nat) -> Real:
        return GR(10+20*f+a,lo(a))*(de(a)**2/2)+abs(dd(f,a))*(3*h**2)
    wv=0.99928-sum((gv(0,a))*(gv(0,a)) for a in range(9))
    @table(3)
    def wd(j: Nat) -> Real:
        return 0-sum((gv(0,a))*(gd(0,a,j))+(gv(0,a))*(gd(0,a,j)) for a in range(9))
    we=0+sum(merr(gv(0,a),sum(abs(gd(0,a,j))*h for j in range(3)),ge(0,a),gv(0,a),sum(abs(gd(0,a,j))*h for j in range(3)),ge(0,a)) for a in range(9))
    pv=sum(gv(2,a) for a in range(9))-ee()
    @table(3)
    def pd(j: Nat) -> Real:
        return sum(gd(2,a,j) for a in range(9))-0
    pe=sum(ge(2,a) for a in range(9))+0
    @table(3)
    def fv(k: Nat) -> Real:
        return sum((gv(1,a))*(dx(a,k)) for a in range(9))
    @table(3,3)
    def fd(k: Nat,j: Nat) -> Real:
        return sum((gv(1,a))*(real(1) if j==k else real(0))+(dx(a,k))*(gd(1,a,j)) for a in range(9))
    @table(3)
    def fe(k: Nat) -> Real:
        return sum(merr(gv(1,a),sum(abs(gd(1,a,j))*h for j in range(3)),ge(1,a),dx(a,k),sum(abs(real(1) if j==k else real(0))*h for j in range(3)),0) for a in range(9))
    return min(wv-sum(abs(wd(j))*h for j in range(3))-we,(((wv)*(pv))+((wv)*(pv))-sum((fv(k))*(fv(k)) for k in range(3)))-sum(abs(((wv)*(pd(j))+(pv)*(wd(j)))+((wv)*(pd(j))+(pv)*(wd(j)))-sum((fv(k))*(fd(k,j))+(fv(k))*(fd(k,j)) for k in range(3)))*h for j in range(3))-((merr(wv,sum(abs(wd(j))*h for j in range(3)),we,pv,sum(abs(pd(j))*h for j in range(3)),pe))+(merr(wv,sum(abs(wd(j))*h for j in range(3)),we,pv,sum(abs(pd(j))*h for j in range(3)),pe))+sum(merr(fv(k),sum(abs(fd(k,j))*h for j in range(3)),fe(k),fv(k),sum(abs(fd(k,j))*h for j in range(3)),fe(k)) for k in range(3))))
def tree(n: Nat,x: Real,y: Real,z: Real,h: Real) -> Nat:
    return NN(1000)+1 if n==0 else 0 if 0<cell(x,y,z,h) else tree(n-1,x+h/2,y+h/2,z+h/2,h/2)+tree(n-1,x+h/2,y+h/2,z-h/2,h/2)+tree(n-1,x+h/2,y-h/2,z+h/2,h/2)+tree(n-1,x+h/2,y-h/2,z-h/2,h/2)+tree(n-1,x-h/2,y+h/2,z+h/2,h/2)+tree(n-1,x-h/2,y+h/2,z-h/2,h/2)+tree(n-1,x-h/2,y-h/2,z+h/2,h/2)+tree(n-1,x-h/2,y-h/2,z-h/2,h/2)
big=real(1000000000000000)
assert all(tree(72,big if i%2==0 else -big,big if i//2%2==0 else -big,big if i//4==0 else -big,big)==0 for i in range(8))
assert all(sum(abs(CC(f+10,j))/AA(f+10,j) for j in range(NN(f+10)))<=100000000 for f in range(50))
assert all(abs(XX(a,k))<=10 for a in range(9) for k in range(3))
assert ee()<=-0.001

def zp(a: Nat) -> Real: ...
def tt(a: Nat) -> Real:
    return real(1) if a<2 else real(0)
def c0(a: Nat) -> Real: ...
def me(i: Nat) -> Real: ...
def mesh(i: Nat) -> Real:
    return 0 if i==0 or i==4000 else me(i)
def kc(k: Nat,v: Real) -> Real:
    return CC(0,k)*sqrt(1/AA(0,k))**3/sqrt(1/AA(0,k)+v)**3
def ka(k: Nat,v: Real) -> Real:
    return 1/(1/AA(0,k)+v)
def KK(v: Real,s: Real) -> Real:
    return sum(kc(k,v)*exp(-ka(k,v)*s) for k in range(NN(0)))
def m1(f: Nat,r: Real,R: Real,k: Nat) -> Real:
    return qm_below_poles(0,1,3,r,R,k)+sum(qm_below_gaussian(-CC(f,j),AA(f,j),3,r,R,k) for j in range(NN(f)))
def m2(a: Nat,r: Real,R: Real,k: Nat) -> Real:
    def g(c: Real,b: Real) -> Real:
        return qm_below_gaussian(c,b,3,r,R,k)
    def s(c: Real,b: Real) -> Real:
        return qm_below_shell(c,b,3,r,R,k)
    return qm_below_poles(0.00001,0,3,r,R,k)+sum(g(-CC(50+a,j),AA(50+a,j)) for j in range(NN(50+a)))+sum(g(CC(60+a,j),AA(60+a,j)) for j in range(NN(60+a)))+sum(g(1.5*CC(30+a,j),AA(30+a,j))+s(-AA(30+a,j)*CC(30+a,j),AA(30+a,j)) for j in range(NN(30+a)))+sum(g(CC(10+a,i)*CC(10+a,j)*(-(4-3*tt(a))*zp(a)**2/8-3*AA(10+a,j)),AA(10+a,i)+AA(10+a,j))+s(CC(10+a,i)*CC(10+a,j)*2*AA(10+a,j)**2,AA(10+a,i)+AA(10+a,j))+sum(g(CC(10+a,i)*CC(10+a,j)*zp(a)*CC(1,l),AA(10+a,i)+AA(10+a,j)+AA(1,l)) for l in range(NN(1))) for i in range(NN(10+a)) for j in range(NN(10+a)))
eself=sum(CC(70+a,i)*KK(AA(70+a,i)+AA(70+b,j),sum((XX(a,k)-XX(b,k))**2 for k in range(3)))*CC(70+b,j) for a in range(9) for i in range(6) for b in range(9) for j in range(6))
assert all(0<zp(a) for a in range(9))
assert all(0<=m1(a,mesh(i),mesh(i+1),0)+sum(min(0,m1(a,mesh(i),mesh(i+1),k+1)) for k in range(3)) for a in range(2) for i in range(3999))
assert all(-0.00001<=m2(a,mesh(i),mesh(i+1),0)+sum(min(0,m2(a,mesh(i),mesh(i+1),k+1)) for k in range(3)) for a in range(9) for i in range(4000))
def m3(a: Nat,r: Real,R: Real,k: Nat) -> Real:
    return qm_below_poles(0.00001,-ZZ(a),3,r,R,k)+sum(qm_below_gaussian(-0.99928*CC(60+a,j),AA(60+a,j),3,r,R,k) for j in range(NN(60+a)))+sum(qm_below_gaussian(CC(70+a,j)*kc(i,AA(70+a,j)),ka(i,AA(70+a,j)),3,r,R,k) for j in range(6) for i in range(NN(0)))
assert all(-0.0001<=m3(a,mesh(i),mesh(i+1),0)+sum(min(0,m3(a,mesh(i),mesh(i+1),k+1)) for k in range(3)) for a in range(9) for i in range(4000))
@table(2,20,9,80)
def cw(i: Nat,j: Nat,b: Nat,n: Nat) -> Real:
    return CC(60+b,n)*(qm_product(AA(20+i,j),XX(i,0),0,AA(60+b,n),XX(b,0),0,0)*qm_product(AA(20+i,j),XX(i,1),0,AA(60+b,n),XX(b,1),0,0)*qm_product(AA(20+i,j),XX(i,2),0,AA(60+b,n),XX(b,2),0,0))
def I0(a: Real,x: Real,y: Real,z: Real,l: Nat,m: Nat,o: Nat,a1: Real,x1: Real,y1: Real,z1: Real,l1: Nat,m11: Nat,o1: Nat) -> Real:
    p=a1+a
    return exp(-(a1*a/p)*((x1-x)**2+(y1-y)**2+(z1-z)**2))*sqrt(pi/p)**3 if l+m+o+l1+m11+o1==0 else qm_overlap(a1,x1,l1,a,x,l)*qm_overlap(a1,y1,m11,a,y,m)*qm_overlap(a1,z1,o1,a,z,o)
def I1(i: Nat,a: Real,x: Real,y: Real,z: Real,l: Nat,m: Nat,o: Nat) -> Real:
    return sum(CC(20+i,j)*((3*AA(20+i,j)-(ee()-0.00009))*I0(a,x,y,z,l,m,o,AA(20+i,j),XX(i,0),XX(i,1),XX(i,2),0,0,0)-2*AA(20+i,j)**2*(I0(a,x,y,z,l,m,o,AA(20+i,j),XX(i,0),XX(i,1),XX(i,2),2,0,0)+I0(a,x,y,z,l,m,o,AA(20+i,j),XX(i,0),XX(i,1),XX(i,2),0,2,0)+I0(a,x,y,z,l,m,o,AA(20+i,j),XX(i,0),XX(i,1),XX(i,2),0,0,2))+sum(cw(i,j,b,n)*I0(a,x,y,z,l,m,o,AA(20+i,j)+AA(60+b,n),(AA(20+i,j)*XX(i,0)+AA(60+b,n)*XX(b,0))/(AA(20+i,j)+AA(60+b,n)),(AA(20+i,j)*XX(i,1)+AA(60+b,n)*XX(b,1))/(AA(20+i,j)+AA(60+b,n)),(AA(20+i,j)*XX(i,2)+AA(60+b,n)*XX(b,2))/(AA(20+i,j)+AA(60+b,n)),0,0,0) for b in range(9) for n in range(NN(60+b)))) for j in range(NN(20+i)))
def nrm(i: Nat) -> Real:
    return sum(CC(20+i,j)*((3*AA(20+i,j)-(ee()-0.00009))*I1(i,AA(20+i,j),XX(i,0),XX(i,1),XX(i,2),0,0,0)-2*AA(20+i,j)**2*(I1(i,AA(20+i,j),XX(i,0),XX(i,1),XX(i,2),2,0,0)+I1(i,AA(20+i,j),XX(i,0),XX(i,1),XX(i,2),0,2,0)+I1(i,AA(20+i,j),XX(i,0),XX(i,1),XX(i,2),0,0,2))+sum(cw(i,j,b,n)*I1(i,AA(20+i,j)+AA(60+b,n),(AA(20+i,j)*XX(i,0)+AA(60+b,n)*XX(b,0))/(AA(20+i,j)+AA(60+b,n)),(AA(20+i,j)*XX(i,1)+AA(60+b,n)*XX(b,1))/(AA(20+i,j)+AA(60+b,n)),(AA(20+i,j)*XX(i,2)+AA(60+b,n)*XX(b,2))/(AA(20+i,j)+AA(60+b,n)),0,0,0) for b in range(9) for n in range(NN(60+b)))) for j in range(NN(20+i)))
elo=enuc-eself/2-6*GG(0,0)-12*0.0009+0.99928*(12*(ee()-0.00009)-2*sum(nrm(i) for i in range(2)))
assert all(0<=tt(a) and tt(a)<=1 for a in range(9))
assert all(0<=CC(0,k) for k in range(NN(0)))
assert psd(2,lambda i,j: -sum(CC(20+j,n)*I1(i,AA(20+j,n),XX(j,0),XX(j,1),XX(j,2),0,0,0) for n in range(NN(20+j)))-(real(1) if i==j else real(0)))
assert all(sum(abs(CC(f,j))/AA(f,j) for j in range(NN(f)))<=mesh(3999) for f in range(2))

assert -31.998<=show(elo) and show(eup)<-24.4029
```

The certificate's arrays, by value or by size: NN: 1001; CC: 80 × 80; A0: 80 × 80; ee = -0.19661029588116088; gh: 9 × 3; zp = [4.027298990006072, 3.028016709821767, 1.0, 1.0, 1.0, 1.0, 1.0, 1.0, 1.0]; c0 = [0.0, 0.0, 0.0, 0.0, 0.0, 0.0, 0.0, 0.0, 0.0]; me: 4001; ba: 94; bx: 94 × 3; bc: 6 × 94; bm = 94.

The calls to `show` printed:

```text
[11.76024631156226500292017 +/- 9.00e-18]
[-31.99588938997529231032801 +/- 1.18e-14]
[-24.40294133994945616379646 +/- 1.24e-13]
```

## Proof

Comments that start with `-->` or `/->` are Lean's own output: what is new in the first goal and its hypotheses before the next tactic, apart from very long entries. In them, … is a subterm that hasn't changed since that goal or hypothesis was last shown.

```lean
-- Left out here: 1341 repetitive declarations (Config, unit, unitOf, …, Facts).
section
section
open QM Numerics
noncomputable def RR (a:ℕ) : Space := !₂[XX a 0,XX a 1,XX a 2]
lemma RRk (a) (k:Fin 3) : RR a k=XX a k := by fin_cases k <;> rfl
lemma nuc : nuclei=nucleiOf 6 ZZ XX := rfl
lemma nucE : nuclearRepulsion nuclei=enuc := by rw [nuc,nuclearRepulsion_nucleiOf]; /-> ⊢ ∑ a ∈ Finset.range 6, ∑ b ∈ Finset.range a, ZZ a * ZZ b / √(∑ k ∈ Finset.range 3, (XX a k - XX b k) ^ 2) = enuc -/ rfl
end
end

-- Module Up
def Up.Facts : Prop :=
  (∀ «i» : ℕ, «i» < Numerics.«nb» → ((0 : ℝ) < (Numerics.«ba» «i»))) ∧
  (∀ «i» : ℕ, «i» < (6 : ℕ) → ((0 : ℝ) < (Numerics.«bW» «i» «i»))) ∧
  True
section
section
open QM Numerics Finset
noncomputable def bb (i:ℕ) := gto (ba i) (.toLp 2 fun k=>bx i k) (fun _=>0)
lemma bFG (i j r s) : bF i j r s=bG i j r s := by
  have e (a b c) : qm_expansion 0 0 0 a b c=1 := by rw [qm_expansion]; /-> ⊢ (if 0 + 0 < 0 then 0 else if 0 > 0 then (if 0 = 0 then 0 else a * qm_expansion (0 - 1) 0 (0 - 1) a b c) + b * qm_expansion (0 - 1) 0 0 a b c + ↑(0 + 1) * qm_expansion (0 - 1) 0 (0 + 1) a b c else if 0 > 0 then (if 0 = 0 then 0 else a * qm_expansion 0 (0 - 1) (0 - 1) a b c) + c * qm_expansion 0 (0 - 1) 0 a b c + ↑(0 + 1) * qm_expansion 0 (0 - 1) (0 + 1) a b c else 1) = 1 -/ simp
  have p (i j k) : pr i j k=pr j i k := by simp only [pr,qm_product,e]; congr 2; /-> ⊢ -(ba i * ba j / (ba i + ba j)) * (bx i k - bx j k) ^ 2 = -(ba j * ba i / (ba j + ba i)) * (bx j k - bx i k) ^ 2 -/ ring
  have c (i j k) : pc i j k=pc j i k := by unfold pc; /-> ⊢ (ba i * bx i k + ba j * bx j k) / (ba i + ba j) = (ba j * bx j k + ba i * bx i k) / (ba j + ba i) -/ ring
  have A (i j r s) : bG i j r s=bG j i r s := by simp only [bG,p i j,c i j,add_comm (ba i) (ba j)]
  have B (i j r s) : bG i j r s=bG r s i j := by
    simp only [bG,sub_sq_comm (pc i j _) (pc r s _),add_comm (ba i+ba j) (ba r+ba s),mul_comm (ba i+ba j) (ba r+ba s)]; congr 1; /-> ⊢ pr i j 0 * (pr i j 1 * (pr i j 2 * (pr r s 0 * (pr r s 1 * (pr r s 2 * boys 0 ((ba r + ba s) * (ba i + ba j) / (ba r + ba s + (ba i + ba j)) * ∑ x ∈ range 3, (pc r s x - pc i j x) ^ 2)))))) = pr r s 0 * (pr r s 1 * (pr r s 2 * (pr i j 0 * (pr i j 1 * (pr i j 2 * boys 0 ((ba r + ba s) * (ba i + ba j) / (ba r + ba s + (ba i + ba j)) * ∑ k ∈ range 3, (pc r s k - pc i j k) ^ 2)))))) -/ ring
  have D (i j r s) (h:j ≤ i) (k:s ≤ r) : bD i j r s=bG i j r s := by
    unfold bD bT; /-> ⊢ (if r ≤ i then if j ≤ i ∧ s ≤ r ∧ r ≤ i then bG i j r s else 0 else if s ≤ r ∧ j ≤ i ∧ i ≤ r then bG r s i j else 0) = bG i j r s -/ split_ifs <;> first | omega | (with_reducible rfl) | exact B ..
  have E (i j r s) (h:j ≤ i) : bE i j r s=bG i j r s := by
    unfold bE; split_ifs <;> rw [D _ _ _ _ h (by omega)]
    --> h✝ : ¬s ≤ r  ⊢ bG i j s r = bG i j r s
    rw [B,A,B]
  unfold bF; split_ifs <;> rw [E _ _ _ _ (by omega)]
  --> h✝ : ¬j ≤ i  ⊢ bG j i r s = bG i j r s
  exact A ..
lemma upper (h:Up.Facts) : quantity ≤ eup := by
  obtain ⟨ha,hw,_⟩ := h
  --> ha : ∀ i < nb, 0 < ba i;  hw : ∀ i < 6, 0 < bW i i;  right✝ : True
  have hb : ∀p<nb,Trial (bb p) := fun p hp=>by have := ha p hp; unfold bb; /-> p : ℕ;  hp : p < nb;  this : 0 < ba p  ⊢ Trial (gto (ba p) (WithLp.toLp 2 fun k => bx p ↑k) fun x => 0) -/ fun_prop (disch:=assumption)
  have pp {p q} (hp:p<nb) (hq:q<nb) := add_pos (ha p hp) (ha q hq)
  --> pp : ∀ {p q : ℕ}, p < nb → q < nb → 0 < ba p + ba q
  have o := orbitals_of_gramSchmidt (n:=6) (U:=bU) hb bS bc bW
    (fun p hp q hq=>by unfold bb; rw [gto_overlap (pp hp hq),Fin.prod_univ_three]; /-> p : ℕ;  hp : p < nb;  q : ℕ;  hq : q < nb  ⊢ qm_overlap (ba p) ((WithLp.toLp 2 fun k => bx p ↑k).ofLp 0) 0 (ba q) ((WithLp.toLp 2 fun k => bx q ↑k).ofLp 0) 0 * qm_overlap (ba p) ((WithLp.toLp 2 fun k => bx p ↑k).ofLp 1) 0 (ba q) ((WithLp.toLp 2 fun k => bx q ↑k).ofLp 1) 0 * qm_overlap (ba p) ((WithLp.toLp 2 fun k => bx p ↑k).ofLp 2) 0 (ba q) ((WithLp.toLp 2 fun k => bx q ↑k).ofLp 2) 0 = bS p q -/ rfl)
    (fun j _ i _=>by rw [bW]; try simp only [Finset.sum_range (n:=i)])
    (fun i p=>by rw [bU]; try simp only [Finset.sum_range (n:=i)]) hw
  --> o : Orbitals 6 (combine nb bb bU)
  obtain ⟨t,p,n⟩ := occupy_spec (N:=12) o o rfl
  --> t : Trial (occupy 12 6 (combine nb bb bU) (combine nb bb bU))
  --> p : Pauli 6 (occupy 12 6 (combine nb bb bU) (combine nb bb bU))
  --> n : ∫ (x : Config 12), occupy 12 6 (combine nb bb bU) (combine nb bb bU) x ^ 2 = 1
  refine (regular_molecule 12 6 nuclei).groundEnergy_le ((smoothable_pauli 6).admits t p) (by rw [n]; simp) ?_
  --> ⊢ (molecule 12 6 nuclei).energy (occupy 12 6 (combine nb bb bU) (combine nb bb bU)) ≤ eup * ∫ (x : Config 12), occupy 12 6 (combine nb bb bU) (combine nb bb bU) x ^ 2
  rw [n,mul_one,←form_self,(elements_molecule 12 6 nuclei).density (P:=bP) (Q:=bP) hb o o rfl (fun _ _=>rfl) (fun _ _=>rfl),nucE,eup]
  refine le_of_eq (congrArg₂ _ (congrArg _ ?_) (congrArg (·/(2:ℝ)) ?_))
  --> ⊢ ∑ p ∈ range nb, ∑ q ∈ range nb, (bP p q + bP p q) * form₁ (fun y => -(List.map (fun n => n.1 / ‖y - n.2‖) nuclei).sum) (bb p) (bb q) = ∑ p ∈ range nb, ∑ q ∈ range nb, (bP p q + bP p q) * bH p q
  · refine sum_congr rfl fun p hp=>sum_congr rfl fun q hq=>congrArg _ ?_
    --> p : ℕ;  hp : p ∈ range nb;  q : ℕ;  hq : q ∈ range nb
    --> ⊢ form₁ (fun y => -(List.map (fun n => n.1 / ‖y - n.2‖) nuclei).sum) (bb p) (bb q) = bH p q
    rw [mem_range] at hp hq
    --> hp : p < nb;  hq : q < nb
    have h1 := hb p hp
    --> h1 : Trial (bb p)
    have h2 := hb q hq
    --> h2 : Trial (bb q)
    have v (a) : ∫x,1/‖x-RR a‖*(bb p x*bb q x)=bV p q a := by
      unfold bb; rw [gto_coulomb (pp hp hq)]
      --> ⊢ (2 * Real.pi / (ba p + ba q) * hermiteSum (ba p) (WithLp.toLp 2 fun k => bx p ↑k) (fun x => 0) (ba q) (WithLp.toLp 2 fun k => bx q ↑k) (fun x => 0) fun t => hermiteCoulomb 0 (ba p + ba q) t (productCentre (ba p) (WithLp.toLp 2 fun k => bx p ↑k) (ba q) (WithLp.toLp 2 fun k => bx q ↑k) - RR a)) = bV p q a
      simp [hermiteSum,hermiteCoulomb_zero,bV,pr,pc,productCentre,sum_range_succ,RRk]
    have e (x:Space) (y:ℝ) : -(nuclei.map fun n=>n.1/‖x-n.2‖).sum*y= -∑a∈range 6,ZZ a*(1/‖x-RR a‖*y) := by
      rw [nuc,sum_nucleiOf,neg_mul,sum_mul]; /-> ⊢ -∑ i ∈ range 6, (ZZ i, !₂[XX i 0, XX i 1, XX i 2]).1 / ‖x - (ZZ i, !₂[XX i 0, XX i 1, XX i 2]).2‖ * y = … -/ simp [RR,div_eq_mul_inv,mul_assoc]
    rw [form₁_eq (by simp only [nuc,sum_nucleiOf]; fun_prop) h1 h2]
    --> ⊢ ∑ k, (∫ (x : Space), pd (unit k) (bb p) x * pd (unit k) (bb q) x) / 2 + ∫ (x : Space), -(List.map (fun n => n.1 / ‖x - n.2‖) nuclei).sum * (bb p x * bb q x) = bH p q
    simp only [e]
    --> ⊢ … + ∫ (x : Space), -∑ a ∈ range 6, ZZ a * (1 / ‖x - RR a‖ * (bb p x * bb q x)) = bH p q
    rw [integral_neg,integral_finsetSum (range 6) (by intros; /-> a✝ : i✝ ∈ range 6  ⊢ Integrable (fun a => ZZ i✝ * (1 / ‖a - RR i✝‖ * (bb p a * bb q a))) volume -/ fun_prop)]
    --> ⊢ … + -∑ i ∈ range 6, ∫ (a : Space), ZZ i * (1 / ‖a - RR i‖ * (bb p a * bb q a)) = bH p q
    simp only [integral_const_mul,v]
    --> ⊢ … + -∑ x ∈ range 6, ZZ x * bV p q x = bH p q
    simp [bb,gto_slopes (pp hp hq),Fin.sum_univ_three,Fin.prod_univ_three,bH,sl,ov]
    ring
  --> ⊢ ∑ p ∈ range nb, ∑ q ∈ range nb, ∑ r ∈ range nb, ∑ s ∈ range nb, ((bP p q + bP p q) * (bP r s + bP r s) - bP p s * bP q r - bP p s * bP q r) * ∫ (y : Space) (z : Space), (bb p * bb q) y * (bb r * bb s) z / ‖y - z‖ = ∑ p ∈ range nb, ∑ q ∈ range nb, ∑ r ∈ range nb, ∑ s ∈ range nb, ((bP p q + bP p q) * (bP r s + bP r s) - bP p s * bP q r - bP p s * bP q r) * bF p q r s
  · refine sum_congr rfl fun p hp=>sum_congr rfl fun q hq=>sum_congr rfl fun r hr=>sum_congr rfl fun s hs=>congrArg _ ?_
    --> p : ℕ;  hp : p ∈ range nb;  q : ℕ;  hq : q ∈ range nb;  r : ℕ;  hr : r ∈ range nb;  s : ℕ
    --> hs : s ∈ range nb
    --> ⊢ ∫ (y : Space) (z : Space), (bb p * bb q) y * (bb r * bb s) z / ‖y - z‖ = bF p q r s
    rw [mem_range] at hp hq hr hs
    --> hp : p < nb;  hq : q < nb;  hr : r < nb;  hs : s < nb
    simp only [Pi.mul_apply,bb,bFG]
    --> ⊢ ∫ (y : Space) (z : Space), gto (ba p) (WithLp.toLp 2 fun k => bx p ↑k) (fun x => 0) y * gto (ba q) (WithLp.toLp 2 fun k => bx q ↑k) (fun x => 0) y * (gto (ba r) (WithLp.toLp 2 fun k => bx r ↑k) (fun x => 0) z * gto (ba s) (WithLp.toLp 2 fun k => bx s ↑k) (fun x => 0) z) / ‖y - z‖ = bG p q r s
    rw [gto_repulsion (pp hp hq) (pp hr hs)]
    simp [hermiteSum,hermiteCoulomb_zero,bG,pr,pc,productCentre,sum_range_succ]
end
end

-- Module Bx
def Bx.Facts : Prop :=
  (∀ «i» : ℕ, «i» < (8 : ℕ) → ((Numerics.«tree» (72 : ℕ) (if ((«i» % (2 : ℕ)) = (0 : ℕ)) then Numerics.«big» else (-Numerics.«big»)) (if (((«i» / (2 : ℕ)) % (2 : ℕ)) = (0 : ℕ)) then Numerics.«big» else (-Numerics.«big»)) (if ((«i» / (4 : ℕ)) = (0 : ℕ)) then Numerics.«big» else (-Numerics.«big»)) Numerics.«big») = (0 : ℕ))) ∧
  (∀ «f» : ℕ, «f» < (50 : ℕ) → ((∑ «j» ∈ Finset.range (Numerics.«NN» («f» + (10 : ℕ))), ((|(Numerics.«CC» («f» + (10 : ℕ)) «j»)|) / (Numerics.«AA» («f» + (10 : ℕ)) «j»))) ≤ (100000000 : ℝ))) ∧
  (∀ «a» : ℕ, «a» < (9 : ℕ) → (∀ «k» : ℕ, «k» < (3 : ℕ) → ((|(Numerics.«XX» «a» «k»)|) ≤ (10 : ℝ)))) ∧
  ((Numerics.«ee») ≤ (-(0.001 : ℝ))) ∧
  True
section
section
open QM Numerics Finset
lemma Apos (f j) : 0<AA f j := lt_max_of_lt_right (by norm_num)
structure En (t:ℕ→ℝ) (h y v:ℝ) (d:ℕ→ℝ) (e:ℝ) : Prop where
  b : ∀k<3,|t k|≤h
  i : |y-v-∑k∈range 3,d k*t k|≤e
section
variable {t d D:ℕ→ℝ} {h y v e Y V E:ℝ}
lemma En.l (p:En t h y v d e) : |∑k∈range 3,d k*t k|≤∑k∈range 3,|d k| *h :=
  (abs_sum_le_sum_abs _ _).trans (sum_le_sum fun k hk=>by rw [abs_mul]; gcongr; /-> ⊢ |t k| ≤ h -/ exact p.b k (mem_range.1 hk))
lemma En.low (p:En t h y v d e) : v-(∑k∈range 3,|d k| *h)-e≤y := by
  linarith [(abs_le.1 p.l).1,(abs_le.1 p.i).1]
lemma En.dev (p:En t h y v d e) : |y-v|≤(∑k∈range 3,|d k| *h)+e := by
  simpa using (abs_add_le _ _).trans (add_le_add p.l p.i)
lemma En.add (p:En t h y v d e) (q:En t h Y V D E) : En t h (y+Y) (v+V) (fun k=>d k+D k) (e+E) :=
  ⟨p.b,le_trans (le_of_eq (by congr 1; simp only [sum_range_succ,sum_range_zero]; ring)) ((abs_add_le _ _).trans (add_le_add p.i q.i))⟩
lemma En.sub (p:En t h y v d e) (q:En t h Y V D E) : En t h (y-Y) (v-V) (fun k=>d k-D k) (e+E) :=
  ⟨p.b,le_trans (le_of_eq (by congr 1; simp only [sum_range_succ,sum_range_zero]; ring)) ((abs_sub _ _).trans (add_le_add p.i q.i))⟩
lemma amul (p:|y|≤e) (q:|Y|≤E) : |y*Y|≤e*E := by
  rw [abs_mul]; exact mul_le_mul p q (abs_nonneg _) ((abs_nonneg _).trans p)
lemma aadd (p:|y|≤e) (q:|Y|≤E) : |y+Y|≤e+E := (abs_add_le _ _).trans (add_le_add p q)
lemma acv (p:|y|≤e) (a:Y=y) (b:E=e) : |Y|≤E := by rwa [a,b]
lemma En.mul (p:En t h y v d e) (q:En t h Y V D E) : En t h (y*Y) (v*V) (fun k=>v*D k+V*d k) (merr v (∑k∈range 3,|d k| *h) e V (∑k∈range 3,|D k| *h) E) :=
  ⟨p.b,acv (aadd (aadd (amul (le_refl |v|) q.i) (amul (le_refl |V|) p.i)) (amul p.dev q.dev)) (by simp only [sum_range_succ,sum_range_zero]; ring) rfl⟩
lemma En.c (b:∀k<3,|t k|≤h) (v) : En t h v v (fun _=>0) 0 := ⟨b,by simp⟩
lemma En.sum {y v e:ℕ→ℝ} {d:ℕ→ℕ→ℝ} (n) (p:∀a,En t h (y a) (v a) (d a) (e a)) : En t h (∑a∈range n,y a) (∑a∈range n,v a) (fun k=>∑a∈range n,d a k) (∑a∈range n,e a) := by
  induction n with
  --> ⊢ En t h (∑ a ∈ range 0, y a) (∑ a ∈ range 0, v a) (fun k => ∑ a ∈ range 0, d a k) (∑ a ∈ range 0, e a)
  | zero => simpa using En.c (p 0).b 0
  --> i : En t h (∑ a ∈ range n, y a) (∑ a ∈ range n, v a) (fun k => ∑ a ∈ range n, d a k) (∑ a ∈ range n, e a)
  --> ⊢ En t h (∑ a ∈ range (n + 1), y a) (∑ a ∈ range (n + 1), v a) (fun k => ∑ a ∈ range (n + 1), d a k) (∑ a ∈ range (n + 1), e a)
  | succ n i => simpa only [sum_range_succ] using i.add (p n)
lemma etay (a b m:ℝ) (ha:a≤ m) (hb:b≤ m) : |Real.exp b-Real.exp a-Real.exp a*(b-a)|≤Real.exp m*((b-a)^2/2) := by
  have tan (u v:ℝ) : Real.exp u*(v-u+1) ≤ Real.exp v := by
    have := mul_le_mul_of_nonneg_left (Real.add_one_le_exp (v-u)) (Real.exp_pos u).le
    --> this : Real.exp u * (v - u + 1) ≤ Real.exp u * Real.exp (v - u)
    simpa [←Real.exp_add] using this
  rw [abs_of_nonneg (by linarith [tan a b])]
  --> ⊢ Real.exp b - Real.exp a - Real.exp a * (b - a) ≤ Real.exp m * ((b - a) ^ 2 / 2)
  let f := fun x=>Real.exp x-Real.exp a*x-Real.exp m*((x-a)^2/2)
  have df (x) : HasDerivAt f (Real.exp x-Real.exp a-Real.exp m*(x-a)) x :=
    (((Real.hasDerivAt_exp x).sub ((hasDerivAt_id' x).const_mul _)).sub (((((hasDerivAt_id' x).sub_const a).pow 2).div_const 2).const_mul _)).congr_deriv (by simp)
  rcases lt_trichotomy a b with l|rfl|l
  --> l : a < b
  · obtain ⟨c,⟨u,v⟩,e⟩ := exists_hasDerivAt_eq_slope f _ l (by fun_prop) (fun x _=>df x)
    --> c : ℝ;  e : Real.exp c - Real.exp a - Real.exp m * (c - a) = (f b - f a) / (b - a);  u : a < c
    --> v : c < b
    have : (f b-f a)/(b-a)≤0 := by nlinarith [tan c a,Real.exp_le_exp.2 (v.le.trans hb)]
    rw [div_le_iff₀ (by linarith)] at this
    --> this : f b - f a ≤ 0 * (b - a)
    simp only [f] at this; /-> this : Real.exp b - Real.exp a * b - Real.exp m * ((b - a) ^ 2 / 2) - (Real.exp a - Real.exp a * a - Real.exp m * ((a - a) ^ 2 / 2)) ≤ 0 * (b - a) -/ linarith
  --> hb : a ≤ m  ⊢ Real.exp a - Real.exp a - Real.exp a * (a - a) ≤ Real.exp m * ((a - a) ^ 2 / 2)
  · simp
  --> l : b < a
  · obtain ⟨c,⟨u,v⟩,e⟩ := exists_hasDerivAt_eq_slope f _ l (by fun_prop) (fun x _=>df x)
    --> c : ℝ;  e : Real.exp c - Real.exp a - Real.exp m * (c - a) = (f a - f b) / (a - b);  u : b < c
    --> v : c < a
    have : 0≤(f a-f b)/(a-b) := by nlinarith [tan a c,Real.exp_le_exp.2 ha]
    rw [le_div_iff₀ (by linarith)] at this
    --> this : 0 * (a - b) ≤ f a - f b
    simp only [f] at this; /-> this : 0 * (a - b) ≤ Real.exp a - Real.exp a * a - Real.exp m * ((a - a) ^ 2 / 2) - (Real.exp b - Real.exp a * b - Real.exp m * ((b - a) ^ 2 / 2)) -/ linarith
lemma En.g (b:∀k<3,|t k|≤h) (f) (X:ℕ→ℝ) : En t h (GG f (∑k∈range 3,(X k+t k)^2)) (GG f (∑k∈range 3,X k^2)) (fun j=>2*GD f (∑k∈range 3,X k^2)*X j)
    (GR f (∑k∈range 3,(max (|X k|-h) 0)^2)*((∑k∈range 3,(2*|X k| *h+h^2))^2/2)+|GD f (∑k∈range 3,X k^2)| *(3*h^2)) := by
  have h0 := (abs_nonneg _).trans (b 0 (by simp))
  --> h0 : 0 ≤ h
  set s:=∑k∈range 3,(X k+t k)^2 with hs
  --> ⊢ En t h (GG f s) (GG f (∑ k ∈ range 3, X k ^ 2)) … …
  set z:=∑k∈range 3,X k^2 with hz
  --> ⊢ En t h (GG f s) (GG f z) (fun j => 2 * GD f z * X j) (… + |GD f z| * (3 * h ^ 2))
  set l:=∑k∈range 3,(max (|X k|-h) 0)^2
  --> ⊢ En t h (GG f s) (GG f z) (fun j => 2 * GD f z * X j) (GR f l * … + |GD f z| * (3 * h ^ 2))
  set d:=∑k∈range 3,(2*|X k| *h+h^2)
  --> ⊢ En t h (GG f s) (GG f z) (fun j => 2 * GD f z * X j) (GR f l * (d ^ 2 / 2) + |GD f z| * (3 * h ^ 2))
  have sq (u v:ℝ) (p:u≤|v|) : (max u 0)^2≤v^2 := by
    rw [←sq_abs v]; /-> ⊢ max u 0 ^ 2 ≤ |v| ^ 2 -/ exact pow_le_pow_left₀ (le_max_right _ _) (max_le p (abs_nonneg _)) 2
  have l1 : l≤z := sum_le_sum fun k _=>sq _ _ (by linarith)
  have l2 : l≤ s := sum_le_sum fun k hk=>sq _ _ (by have := abs_sub (X k+t k) (t k); rw [add_sub_cancel_right] at this; /-> k : ℕ;  hk : k ∈ range 3;  this : |X k| ≤ |X k + t k| + |t k|  ⊢ |X k| - h ≤ |X k + t k| -/ linarith [b k (mem_range.1 hk)])
  have l3 : |s-z|≤d := by
    rw [hs,hz,←sum_sub_distrib]
    --> ⊢ |∑ x ∈ range 3, ((X x + t x) ^ 2 - X x ^ 2)| ≤ d
    refine (abs_sum_le_sum_abs _ _).trans (sum_le_sum fun k hk=>?_)
    --> k : ℕ;  hk : k ∈ range 3  ⊢ |(X k + t k) ^ 2 - X k ^ 2| ≤ 2 * |X k| * h + h ^ 2
    have p := b k (mem_range.1 hk)
    --> p : |t k| ≤ h
    have q := amul (le_refl |X k|) p
    --> q : |X k * t k| ≤ |X k| * h
    exact acv (aadd (aadd q q) (amul p p)) (by ring) (by ring)
  have l4 : (s-z)^2≤d^2 := sq_le_sq' (abs_le.1 l3).1 (abs_le.1 l3).2
  have p : |GG f s-GG f z-GD f z*(s-z)|≤GR f l*(d^2/2) := by
    simp only [GG,GD,GR,sum_mul,←sum_sub_distrib]
    --> ⊢ |∑ x ∈ range (NN f), (CC f x * Real.exp (-AA f x * s) - CC f x * Real.exp (-AA f x * z) - -AA f x * CC f x * Real.exp (-AA f x * z) * (s - z))| ≤ ∑ i ∈ range (NN f), |CC f i| * AA f i ^ 2 * Real.exp (-AA f i * l) * (d ^ 2 / 2)
    refine (abs_sum_le_sum_abs _ _).trans (sum_le_sum fun j _=>?_)
    --> j : ℕ;  x✝ : j ∈ range (NN f)
    --> ⊢ |CC f j * Real.exp (-AA f j * s) - CC f j * Real.exp (-AA f j * z) - -AA f j * CC f j * Real.exp (-AA f j * z) * (s - z)| ≤ |CC f j| * AA f j ^ 2 * Real.exp (-AA f j * l) * (d ^ 2 / 2)
    have a := Apos f j
    --> a : 0 < AA f j
    trans |CC f j| *AA f j^2*Real.exp (-AA f j*l)*((s-z)^2/2)
    --> ⊢ … ≤ … * ((s - z) ^ 2 / 2)
    · exact acv (amul (le_refl |CC f j|) (etay (-AA f j*z) (-AA f j*s) (-AA f j*l) (by nlinarith only [a,l1]) (by nlinarith only [a,l2]))) (by ring) (by ring)
    --> ⊢ … * ((s - z) ^ 2 / 2) ≤ |CC f j| * AA f j ^ 2 * Real.exp (-AA f j * l) * (d ^ 2 / 2)
    · exact mul_le_mul_of_nonneg_left (by linarith) (by positivity)
  have q (k hk) := amul (b k hk) (b k hk)
  --> q : ∀ k < 3, |t k * t k| ≤ h * h
  refine ⟨b,acv (aadd p (amul (le_refl |GD f z|) (aadd (aadd (q 0 (by simp)) (q 1 (by simp))) (q 2 (by simp))))) ?_ (by ring)⟩
  --> ⊢ GG f s - GG f z - ∑ k ∈ range 3, 2 * GD f z * X k * t k = GG f s - GG f z - GD f z * (s - z) + GD f z * (t 0 * t 0 + t 1 * t 1 + t 2 * t 2)
  simp only [hs,hz,sum_range_succ,sum_range_zero]; ring
end
noncomputable def gs (p:ℕ→ℝ) (f a:ℕ) := GG (10+20*f+a) (∑k∈range 3,(p k-XX a k)^2)
def Good (p:ℕ→ℝ) : Prop :=
  let w:=0.99928-∑a∈range 9,gs p 0 a*gs p 0 a
  let P:=∑a∈range 9,gs p 2 a-ee
  let F:=fun k=>∑a∈range 9,gs p 1 a*(p k-XX a k)
  0<w ∧ 0<w*P+w*P-∑k∈range 3,F k*F k
lemma cellok (p:ℕ→ℝ) (x y z h) (c:0<cell x y z h) (b:∀k<3,|p k-pick x y z k|≤h) : Good p := by
  have g (f a:ℕ) := En.g b (10+20*f+a) (fun k=>pick x y z k-XX a k)
  simp only [sub_add_sub_cancel'] at g
  have w := (En.c b 0.99928).sub (En.sum 9 fun a=>(g 0 a).mul (g 0 a))
  have P := w.mul ((En.sum 9 (g 2)).sub (En.c b ee))
  have X (a k:ℕ) : En (fun k=>p k-pick x y z k) h (if k<3 then p k-XX a k else pick x y z k-XX a k) (pick x y z k-XX a k) (fun j=>if j=k then 1 else 0) 0 :=
    ⟨b,by by_cases q:k<3 <;> simp [q]⟩
  have F (k) := En.sum 9 fun a=>(g 1 a).mul (X a k)
  have T := ((P.add P).sub (En.sum 3 fun k=>(F k).mul (F k))).low
  have c' := lt_min_iff.1 c
  refine ⟨lt_of_lt_of_le c'.1 w.low,(lt_of_lt_of_le c'.2 T).trans_eq (congrArg _ (sum_congr rfl fun k hk=>?_))⟩
  --> k : ℕ;  hk : k ∈ range 3
  --> ⊢ ((∑ a ∈ range 9, GG (10 + 20 * 1 + a) (∑ x ∈ range 3, (p x - XX a x) ^ 2) * if k < 3 then p k - XX a k else pick x y z k - XX a k) * ∑ a ∈ range 9, GG (10 + 20 * 1 + a) (∑ x ∈ range 3, (p x - XX a x) ^ 2) * if k < 3 then p k - XX a k else pick x y z k - XX a k) = (fun k => ∑ a ∈ range 9, gs p 1 a * (p k - XX a k)) k * (fun k => ∑ a ∈ range 9, gs p 1 a * (p k - XX a k)) k
  simp only [if_pos (mem_range.1 hk),gs]
lemma halve {p x h:ℝ} (a:|p-x|≤h) : |p-(x+h/2)|≤h/2 ∨ |p-(x-h/2)|≤h/2 := by
  simp only [abs_le] at *
  --> a : -h ≤ p - x ∧ p - x ≤ h
  --> ⊢ -(h / 2) ≤ p - (x + h / 2) ∧ p - (x + h / 2) ≤ h / 2 ∨ -(h / 2) ≤ p - (x - h / 2) ∧ p - (x - h / 2) ≤ h / 2
  rcases le_total x p with q|q
  --> q : x ≤ p
  · left; /-> ⊢ -(h / 2) ≤ p - (x + h / 2) ∧ p - (x + h / 2) ≤ h / 2 -/ constructor <;> linarith
  --> q : p ≤ x
  · right; /-> ⊢ -(h / 2) ≤ p - (x - h / 2) ∧ p - (x - h / 2) ≤ h / 2 -/ constructor <;> linarith
lemma treeok (p:ℕ→ℝ) (n) : ∀x y z h,|p 0-x|≤h → |p 1-y|≤h → |p 2-z|≤h → tree n x y z h=0 → Good p := by
  induction n with
  --> ⊢ ∀ (x y z h : ℝ), |p 0 - x| ≤ h → |p 1 - y| ≤ h → |p 2 - z| ≤ h → tree 0 x y z h = 0 → Good p
  | zero => intro x y z h _ _ _ t; rw [tree] at t; /-> x y z h : ℝ;  a✝² : |p 0 - x| ≤ h;  a✝¹ : |p 1 - y| ≤ h;  a✝ : |p 2 - z| ≤ h -/ simp at t
  | succ n i =>
    --> i : ∀ (x y z h : ℝ), |p 0 - x| ≤ h → |p 1 - y| ≤ h → |p 2 - z| ≤ h → tree n x y z h = 0 → Good p
    --> ⊢ ∀ (x y z h : ℝ), |p 0 - x| ≤ h → |p 1 - y| ≤ h → |p 2 - z| ≤ h → tree (n + 1) x y z h = 0 → Good p
    intro x y z h a b c t
    --> x y z h : ℝ;  a : |p 0 - x| ≤ h;  b : |p 1 - y| ≤ h;  c : |p 2 - z| ≤ h;  t : tree (n + 1) x y z h = 0
    by_cases q:0<cell x y z h
    --> q : 0 < cell x y z h
    · exact cellok p x y z h q fun k hk=>by interval_cases k <;> simpa [pick]
    --> q : ¬0 < cell x y z h
    rw [tree] at t
    simp [q] at t
    rcases halve a with a|a <;> rcases halve b with b|b <;> rcases halve c with c|c <;> exact i _ _ _ _ a b c (by simp only [t])
lemma good (H:Bx.Facts) (p) : Good p := by
  obtain ⟨T,C,X,e,_⟩ := H
  --> T : ∀ i < 8, tree 72 (if i % 2 = 0 then big else -big) (if i / 2 % 2 = 0 then big else -big) (if i / 4 = 0 then big else -big) big = 0
  --> C : ∀ f < 50, ∑ j ∈ range (NN (f + 10)), |CC (f + 10) j| / AA (f + 10) j ≤ 100000000
  --> X : ∀ a < 9, ∀ k < 3, |XX a k| ≤ 10;  e : ee ≤ -1e-3;  right✝ : True
  by_cases q:∀k<3,|p k|≤2*big
  --> q : ∀ k < 3, |p k| ≤ 2 * big
  · have s (k) (hk:k<3) : |p k-big|≤big ∨ |p k- -big|≤big := by
      simpa using halve (p:=p k) (x:=0) (h:=2*big) (by simpa using q k hk)
    simp only [Nat.forall_lt_succ_right] at T
    norm_num at T
    --> T : ((((((tree 72 big big big big = 0 ∧ tree 72 (-big) big big big = 0) ∧ tree 72 big (-big) big big = 0) ∧ tree 72 (-big) (-big) big big = 0) ∧ tree 72 big big (-big) big = 0) ∧ tree 72 (-big) big (-big) big = 0) ∧ tree 72 big (-big) (-big) big = 0) ∧ tree 72 (-big) (-big) (-big) big = 0
    rcases s 0 (by simp) with a|a <;> rcases s 1 (by simp) with b|b <;> rcases s 2 (by simp) with c|c <;> exact treeok p 72 _ _ _ _ a b c (by simp only [T])
  --> q : ¬∀ k < 3, |p k| ≤ 2 * big
  push Not at q
  --> q : ∃ k < 3, 2 * big < |p k|
  obtain ⟨k,hk,q⟩ := q
  --> k : ℕ;  hk : k < 3;  q : 2 * big < |p k|
  have B (f a) (hf:f<3) (ha:a∈range 9) : |gs p f a|≤1e-6 ∧ ∀j∈range 3,|gs p f a*(p j-XX a j)|≤1e-3 := by
    rw [mem_range] at ha
    --> ha : a < 9
    unfold gs
    --> ⊢ |GG (10 + 20 * f + a) (∑ k ∈ range 3, (p k - XX a k) ^ 2)| ≤ 1e-6 ∧ ∀ j ∈ range 3, |GG (10 + 20 * f + a) (∑ k ∈ range 3, (p k - XX a k) ^ 2) * (p j - XX a j)| ≤ 1e-3
    set s:=∑k∈range 3,(p k-XX a k)^2
    --> ⊢ |GG (10 + 20 * f + a) s| ≤ 1e-6 ∧ ∀ j ∈ range 3, |GG (10 + 20 * f + a) s * (p j - XX a j)| ≤ 1e-3
    have l (j) (hj:j∈range 3) : |p j-XX a j|^2≤ s := by rw [sq_abs]; /-> ⊢ (p j - XX a j) ^ 2 ≤ s -/ exact single_le_sum (f:=fun k=>(p k-XX a k)^2) (fun _ _=>sq_nonneg _) hj
    have : 1e15≤|p k-XX a k| := by unfold big at q; /-> q : 2 * 1000000000000000 < |p k| -/ linarith [X a ha k hk,abs_sub_abs_le_abs_sub (p k) (XX a k)]
    have S : 1e30≤ s := by nlinarith only [this,l k (mem_range.2 hk)]
    have c := C (20*f+a) (by omega)
    --> c : ∑ j ∈ range (NN (20 * f + a + 10)), |CC (20 * f + a + 10) j| / AA (20 * f + a + 10) j ≤ 100000000
    rw [show 20*f+a+10=10+20*f+a by omega] at c
    --> c : ∑ j ∈ range (NN (10 + 20 * f + a)), |CC (10 + 20 * f + a) j| / AA (10 + 20 * f + a) j ≤ 100000000
    generalize 10+20*f+a=m at *
    --> m : ℕ;  c : ∑ j ∈ range (NN m), |CC m j| / AA m j ≤ 100000000
    --> ⊢ |GG m s| ≤ 1e-6 ∧ ∀ j ∈ range 3, |GG m s * (p j - XX a j)| ≤ 1e-3
    have G : |GG m s| *s≤100000000 := by
      refine le_trans ?_ c
      --> ⊢ |GG m s| * s ≤ ∑ j ∈ range (NN m), |CC m j| / AA m j
      refine (mul_le_mul_of_nonneg_right (abs_sum_le_sum_abs _ _) (by linarith)).trans ?_
      --> ⊢ (∑ i ∈ range (NN m), |CC m i * Real.exp (-AA m i * s)|) * s ≤ ∑ j ∈ range (NN m), |CC m j| / AA m j
      rw [sum_mul]
      --> ⊢ ∑ i ∈ range (NN m), |CC m i * Real.exp (-AA m i * s)| * s ≤ ∑ j ∈ range (NN m), |CC m j| / AA m j
      refine sum_le_sum fun j _=>?_
      --> j : ℕ;  x✝ : j ∈ range (NN m)  ⊢ |CC m j * Real.exp (-AA m j * s)| * s ≤ |CC m j| / AA m j
      rw [le_div_iff₀ (Apos m j),abs_mul,Real.abs_exp]
      --> ⊢ |CC m j| * Real.exp (-AA m j * s) * s * AA m j ≤ |CC m j|
      have : Real.exp (-AA m j*s)*(AA m j*s)≤1 := by
        rw [neg_mul,Real.exp_neg,inv_mul_le_iff₀ (Real.exp_pos _)]; /-> ⊢ AA m j * s ≤ Real.exp (AA m j * s) * 1 -/ linarith [Real.add_one_le_exp (AA m j*s)]
      nlinarith only [this,abs_nonneg (CC m j)]
    have n := abs_nonneg (GG m s)
    --> n : 0 ≤ |GG m s|
    refine ⟨by nlinarith only [G,S,n],fun j hj=>?_⟩
    --> j : ℕ;  hj : j ∈ range 3
    have : |p j-XX a j| *1e15≤ s := by nlinarith only [l j hj,S,sq_nonneg (|p j-XX a j|-1e15)]
    rw [abs_mul]; /-> ⊢ |GG m s| * |p j - XX a j| ≤ 1e-3 -/ nlinarith only [G,this,n]
  have sm {n:ℕ} {f:ℕ→ℝ} {c:ℝ} (h:∀a∈range n,|f a|≤c) : |∑a∈range n,f a|≤n*c := by
    simpa using (abs_sum_le_sum_abs _ _).trans (sum_le_sum h)
  have w := (abs_le.1 (sm fun a ha=>amul (B 0 a (by simp) ha).1 (B 0 a (by simp) ha).1)).2
  --> w : ∑ a ∈ range 9, gs p 0 a * gs p 0 a ≤ ↑9 * (1e-6 * 1e-6)
  have P := (abs_le.1 (sm fun a ha=>(B 2 a (by simp) ha).1)).1
  --> P : -(↑9 * 1e-6) ≤ ∑ a ∈ range 9, gs p 2 a
  have F (j hj) := sm fun a ha=>(B 1 a (by simp) ha).2 j hj
  --> F : ∀ j ∈ range 3, |∑ a ∈ range 9, gs p 1 a * (p j - XX a j)| ≤ ↑9 * 1e-3
  have G := (abs_le.1 (sm fun j hj=>amul (F j hj) (F j hj))).2
  --> G : ∑ a ∈ range 3, (∑ a_1 ∈ range 9, gs p 1 a_1 * (p a - XX a_1 a)) * ∑ a_1 ∈ range 9, gs p 1 a_1 * (p a - XX a_1 a) ≤ ↑3 * (↑9 * 1e-3 * (↑9 * 1e-3))
  push_cast at w P G
  --> w : ∑ a ∈ range 9, gs p 0 a * gs p 0 a ≤ 9 * (1e-6 * 1e-6);  P : -(9 * 1e-6) ≤ ∑ a ∈ range 9, gs p 2 a
  --> G : … ≤ 3 * (9 * 1e-3 * (9 * 1e-3))
  have w' : 0.5≤0.99928-∑a∈range 9,gs p 0 a*gs p 0 a := by linarith
  have P' : 0.0005≤∑a∈range 9,gs p 2 a-ee := by linarith
  dsimp only [Good]
  --> ⊢ 0 < 0.99928 - ∑ a ∈ range 9, gs p 0 a * gs p 0 a ∧ 0 < (0.99928 - ∑ a ∈ range 9, gs p 0 a * gs p 0 a) * (∑ a ∈ range 9, gs p 2 a - ee) + (0.99928 - ∑ a ∈ range 9, gs p 0 a * gs p 0 a) * (∑ a ∈ range 9, gs p 2 a - ee) - ∑ k ∈ range 3, (∑ a ∈ range 9, gs p 1 a * (p k - XX a k)) * ∑ a ∈ range 9, gs p 1 a * (p k - XX a k)
  constructor <;> nlinarith only [w',P',G]
end
end

-- Module Lo
def Lo.Facts : Prop :=
  (∀ «a» : ℕ, «a» < (9 : ℕ) → ((0 : ℝ) < (Numerics.«zp» «a»))) ∧
  (∀ «a» : ℕ, «a» < (2 : ℕ) → (∀ «i» : ℕ, «i» < (3999 : ℕ) → ((0 : ℝ) ≤ ((Numerics.«m1» «a» (Numerics.«mesh» «i») (Numerics.«mesh» («i» + (1 : ℕ))) (0 : ℕ)) + (∑ «k» ∈ Finset.range (3 : ℕ), (min (0 : ℝ) … (the rest restates the numerics in Lean)
section
noncomputable section
open QM Numerics Finset
def Gs (f a:ℕ) (x:Space) := GG f (‖x-RR a‖^2)
def G2 (f:ℕ) (s:ℝ) := ∑j∈range (NN f),(-AA f j)*(-AA f j*CC f j)*Real.exp (-AA f j*s)
def Vr (a:ℕ) (s:ℝ) := ∑j∈range 6,CC (70+a) j*KK (AA (70+a) j) s
def Uc (a:ℕ) (s l:ℝ) := GG (10+a) s*((zp a*l-(4-3*tt a)*zp a^2/8)*GG (10+a) s+3*GD (10+a) s+2*s*G2 (10+a) s)
def Dv (a:ℕ) (s:ℝ) := 1.5*GG (30+a) s+s*GD (30+a) s
lemma nsq (x y:Space) : ‖x-y‖^2=(x 0-y 0)^2+(x 1-y 1)^2+(x 2-y 2)^2 := by
  simp [EuclideanSpace.norm_sq_eq,Fin.sum_univ_three]
lemma kapos (i f j) : 0<ka i (AA f j) := by have := Apos 0 i; have := Apos f j; unfold ka; /-> this✝ : 0 < AA 0 i;  this : 0 < AA f j  ⊢ 0 < 1 / (1 / AA 0 i + AA f j) -/ positivity
lemma mle {f P B} (m:Minorant 0 3 f P) {r:ℝ} (hr:0<r) (c:∀i<4000,B ≤ P (mesh i) (mesh (i+1)) 0+∑k∈range 3,min 0 (P (mesh i) (mesh (i+1)) (k+1))) : B ≤ f r :=
  Minorant.le (g:=mesh) m c (by simp) le_rfl hr hr.le (.inl rfl)
lemma r1 (H:Lo.Facts) (f) (hf:f<2) {r:ℝ} (hr:0<r) : GG f (r^2) ≤ 1/r := by
  rcases le_total (mesh 3999) r with q|q
  --> q : mesh 3999 ≤ r
  · have G : GG f (r^2)*r^2 ≤ r := by
      refine le_trans ?_ ((H.2.2.2.2.2.2.2.1 f hf).trans q)
      --> ⊢ GG f (r ^ 2) * r ^ 2 ≤ ∑ j ∈ range (NN f), |CC f j| / AA f j
      rw [GG,sum_mul]
      --> ⊢ ∑ i ∈ range (NN f), CC f i * Real.exp (-AA f i * r ^ 2) * r ^ 2 ≤ ∑ j ∈ range (NN f), |CC f j| / AA f j
      refine sum_le_sum fun j _=>?_
      --> j : ℕ;  x✝ : j ∈ range (NN f)  ⊢ CC f j * Real.exp (-AA f j * r ^ 2) * r ^ 2 ≤ |CC f j| / AA f j
      have a := Apos f j
      --> a : 0 < AA f j
      rw [le_div_iff₀ a]
      --> ⊢ CC f j * Real.exp (-AA f j * r ^ 2) * r ^ 2 * AA f j ≤ |CC f j|
      have : Real.exp (-AA f j*r^2)*(AA f j*r^2) ≤ 1 := by
        rw [neg_mul,Real.exp_neg,inv_mul_le_iff₀ (Real.exp_pos _)]; /-> ⊢ AA f j * r ^ 2 ≤ Real.exp (AA f j * r ^ 2) * 1 -/ linarith [Real.add_one_le_exp (AA f j*r^2)]
      linarith [mul_le_mul (le_abs_self (CC f j)) this (by positivity) (abs_nonneg _)]
    rw [le_div_iff₀ hr]; /-> ⊢ GG f (r ^ 2) * r ≤ 1 -/ exact le_of_mul_le_mul_right (by linarith) hr
  --> q : r ≤ mesh 3999
  have := Minorant.le (g:=mesh) ((minorant_poles 0 1 (by simp)).add (.sum (J:=NN f) fun j _=>minorant_gaussian (-CC f j) (Apos f j).le)) (H.2.1 f hf) (by simp) le_rfl hr hr.le (.inr q)
  --> this : 0 ≤ 0 / r ^ 2 + 1 / r + ∑ j ∈ range (NN f), -CC f j * Real.exp (-AA f j * r ^ 2)
  simpa [GG] using this
lemma r2 (H:Lo.Facts) (a) (ha:a<9) {r:ℝ} (hr:0<r) : GG (50+a) (r^2)-0.00001 ≤ 0.00001*(1/r^2)+GG (60+a) (r^2)+Dv a (r^2)+Uc a (r^2) (1/r) := by
  have p (i j) := add_pos (Apos (10+a) i) (Apos (10+a) j)
  --> p : ∀ (i j : ℕ), 0 < AA (10 + a) i + AA (10 + a) j
  have := mle (((((minorant_poles 0.00001 0 (by norm_num)).add (.sum (J:=NN (50+a)) fun j _=>minorant_gaussian (-CC (50+a) j) (Apos (50+a) j).le)).add
    (.sum (J:=NN (60+a)) fun j _=>minorant_gaussian (CC (60+a) j) (Apos (60+a) j).le)).add
    (.sum (J:=NN (30+a)) fun j _=>(minorant_gaussian (1.5*CC (30+a) j) (Apos (30+a) j).le).add (minorant_shell (-AA (30+a) j*CC (30+a) j) (Apos (30+a) j)))).add
    (.sum (J:=NN (10+a)) fun i _=>.sum (J:=NN (10+a)) fun j _=>((minorant_gaussian (CC (10+a) i*CC (10+a) j*(-(4-3*tt a)*zp a^2/8-3*AA (10+a) j)) (p i j).le).add (minorant_shell (CC (10+a) i*CC (10+a) j*2*AA (10+a) j^2) (p i j))).add (.sum (J:=NN 1) fun l _=>minorant_gaussian (CC (10+a) i*CC (10+a) j*zp a*CC 1 l) (add_pos (p i j) (Apos 1 l)).le))) hr (H.2.2.1 a ha)
  have q : -0.00001 ≤ 0.00001/r^2+0/r+ -GG (50+a) (r^2)+GG (60+a) (r^2)+Dv a (r^2)+Uc a (r^2) (GG 1 (r^2)) := by
    refine this.trans_eq (congrArg₂ _ (congrArg₂ _ (congrArg₂ _ ?_ ?_) ?_) ?_)
    --> ⊢ 1e-5 / r ^ 2 + 0 / r + ∑ j ∈ range (NN (50 + a)), -CC (50 + a) j * Real.exp (-AA (50 + a) j * r ^ 2) = …
    · simp [GG]
    --> ⊢ ∑ j ∈ range (NN (60 + a)), CC (60 + a) j * Real.exp (-AA (60 + a) j * r ^ 2) = GG (60 + a) (r ^ 2)
    · rfl
    --> ⊢ ∑ j ∈ range (NN (30 + a)), (1.5 * CC (30 + a) j * Real.exp (-AA (30 + a) j * r ^ 2) + -AA (30 + a) j * CC (30 + a) j * r ^ 2 * Real.exp (-AA (30 + a) j * r ^ 2)) = Dv a (r ^ 2)
    · simp only [Dv,GG,GD,mul_sum,←sum_add_distrib]; /-> ⊢ … = ∑ x ∈ range (NN (30 + a)), (1.5 * (CC (30 + a) x * Real.exp (-AA (30 + a) x * r ^ 2)) + r ^ 2 * (-AA (30 + a) x * CC (30 + a) x * Real.exp (-AA (30 + a) x * r ^ 2))) -/ exact sum_congr rfl fun _ _=>by ring
    · have e (c b:ℝ) : ∑l∈range (NN 1),c*CC 1 l*Real.exp (-(b+AA 1 l)*r^2)=c*Real.exp (-b*r^2)*GG 1 (r^2) := by
        simp only [GG,mul_sum,neg_add,add_mul,Real.exp_add]; /-> ⊢ ∑ x ∈ range (NN 1), c * CC 1 x * (Real.exp (-b * r ^ 2) * Real.exp (-AA 1 x * r ^ 2)) = ∑ i ∈ range (NN 1), c * Real.exp (-b * r ^ 2) * (CC 1 i * Real.exp (-AA 1 i * r ^ 2)) -/ exact sum_congr rfl fun _ _=>by ring
      simp only [e]
      generalize GG 1 (r^2)=L
      --> L : ℝ  ⊢ (long)
      simp only [Uc,GG,GD,G2]; rw [sum_mul]
      simp only [mul_sum,←sum_add_distrib]
      refine sum_congr rfl fun _ _=>sum_congr rfl fun _ _=>?_
      --> x✝² : x✝³ ∈ range (NN (10 + a));  x✝ : x✝¹ ∈ range (NN (10 + a))  ⊢ (long)
      simp only [neg_add,add_mul,Real.exp_add]; ring
  have l := mul_le_mul_of_nonneg_left (r1 H 1 (by simp) hr) (mul_nonneg (H.1 a ha).le (sq_nonneg (GG (10+a) (r^2))))
  --> l : zp a * GG (10 + a) (r ^ 2) ^ 2 * GG 1 (r ^ 2) ≤ zp a * GG (10 + a) (r ^ 2) ^ 2 * (1 / r)
  unfold Uc at *; /-> q : -1e-5 ≤ … + GG (10 + a) (r ^ 2) * ((zp a * GG 1 (r ^ 2) - (4 - 3 * tt a) * zp a ^ 2 / 8) * GG (10 + a) (r ^ 2) + 3 * GD (10 + a) (r ^ 2) + 2 * r ^ 2 * G2 (10 + a) (r ^ 2))  ⊢ GG (50 + a) (r ^ 2) - 1e-5 ≤ … + GG (10 + a) (r ^ 2) * ((zp a * (1 / r) - (4 - 3 * tt a) * zp a ^ 2 / 8) * GG (10 + a) (r ^ 2) + 3 * GD (10 + a) (r ^ 2) + 2 * r ^ 2 * G2 (10 + a) (r ^ 2)) -/ linear_combination q+l
lemma tg (n) (c b:ℕ→ℝ) (h:∀j,0<b j) (R:Space) : Tempered fun x:Space=>∑j∈range n,c j*Real.exp (-b j*‖x-R‖^2) := by
  induction n with
  --> ⊢ Tempered fun x => ∑ j ∈ range 0, c j * Real.exp (-b j * ‖x - R‖ ^ 2)
  | zero => simp only [sum_range_zero]; /-> ⊢ Tempered fun x => 0 -/ fun_prop
  --> i : Tempered fun x => ∑ j ∈ range n, c j * Real.exp (-b j * ‖x - R‖ ^ 2)
  --> ⊢ Tempered fun x => ∑ j ∈ range (n + 1), c j * Real.exp (-b j * ‖x - R‖ ^ 2)
  | succ n i => simp only [sum_range_succ]; have := h n; /-> this : 0 < b n  ⊢ Tempered fun x => ∑ j ∈ range n, c j * Real.exp (-b j * ‖x - R‖ ^ 2) + c n * Real.exp (-b n * ‖x - R‖ ^ 2) -/ exact i.add (by fun_prop (disch:=positivity))
def Ds (f a:ℕ) (x:Space) := GD f (‖x-RR a‖^2)
def Es (f a:ℕ) (x:Space) := G2 f (‖x-RR a‖^2)
def Vs (a:ℕ) (x:Space) := Vr a (‖x-RR a‖^2)
@[fun_prop] lemma tG (f a) : Tempered (Gs f a) := tg _ _ _ (Apos f) _
@[fun_prop] lemma tD (f a) : Tempered (Ds f a) := tg _ _ _ (Apos f) _
@[fun_prop] lemma tE (f a) : Tempered (Es f a) := tg _ _ _ (Apos f) _
@[fun_prop] lemma tV (a) : Tempered (Vs a) := by
  have : ∀F:ℕ→Space→ℝ,(∀j,Tempered (F j))→Tempered fun x=>∑j∈range 6,CC (70+a) j*F j x := by intro F h; /-> F : ℕ → Space → ℝ;  h : ∀ (j : ℕ), Tempered (F j) -/ fun_prop
  unfold Vs Vr KK
  --> ⊢ Tempered fun x => ∑ j ∈ range 6, CC (70 + a) j * ∑ k ∈ range (NN 0), kc k (AA (70 + a) j) * Real.exp (-ka k (AA (70 + a) j) * ‖x - RR a‖ ^ 2)
  exact this _ fun j=>tg _ _ _ (fun i=>kapos i (70+a) j) _
@[fun_prop] lemma cG (f a) : ContDiff ℝ (⊤:ℕ∞) (Gs f a) := by
  have : ContDiff ℝ (⊤:ℕ∞) fun x:Space=>‖x-RR a‖^2 := (contDiff_id.sub contDiff_const).norm_sq ℝ
  unfold Gs GG
  --> ⊢ ContDiff ℝ ↑⊤ fun x => ∑ j ∈ range (NN f), CC f j * Real.exp (-AA f j * ‖x - RR a‖ ^ 2)
  exact ContDiff.sum fun j _=>contDiff_const.mul (contDiff_const.mul this).exp
lemma dsum (n) (c b:ℕ→ℝ) (s:ℝ) : HasDerivAt (fun s=>∑j∈range n,c j*Real.exp (-b j*s)) (∑j∈range n,-b j*c j*Real.exp (-b j*s)) s :=
  HasDerivAt.fun_sum fun j _=>((((hasDerivAt_id' s).const_mul _).exp).const_mul _).congr_deriv (by ring)
lemma dn (R x:Space) : DifferentiableAt ℝ (fun x:Space=>‖x-R‖^2) x := (differentiableAt_id.sub_const R).norm_sq ℝ
lemma pdF {g d:ℝ→ℝ} (h:∀s,HasDerivAt g (d s) s) (R x:Space) (k) : pd (unit k) (fun x=>g (‖x-R‖^2)*(x k-R k)) x=g (‖x-R‖^2)+2*d (‖x-R‖^2)*(x k-R k)^2 := by
  rw [pd_mul (f:=fun x=>g (‖x-R‖^2)) ((h _).differentiableAt.comp x (dn R x)) (by fun_prop),pd_comp (h _) (dn R x),pd_norm_sq]
  --> ⊢ d (‖x - R‖ ^ 2) * (2 * (x.ofLp k - R.ofLp k)) * (x.ofLp k - R.ofLp k) + g (‖x - R‖ ^ 2) * pd (unit k) (fun x => x.ofLp k - R.ofLp k) x = …
  simp (disch:=fun_prop) only [pd_sub,pd_coord,pd_const,if_true]; /-> ⊢ … + g (‖x - R‖ ^ 2) * (1 - 0) = … -/ ring
lemma lapG (f a x) : ∑k,pd (unit k) (pd (unit k) (Gs f a)) x=6*Ds f a x+4*‖x-RR a‖^2*Es f a x := by
  have e (k) : pd (unit k) (Gs f a)=fun x=>2*GD f (‖x-RR a‖^2)*(x k-RR a k) := by
    funext x; unfold Gs
    --> ⊢ pd (unit k) (fun x => GG f (‖x - RR a‖ ^ 2)) x = 2 * GD f (‖x - RR a‖ ^ 2) * (x.ofLp k - (RR a).ofLp k)
    rw [pd_comp (f:=fun x:Space=>‖x-RR a‖^2) (x:=x) (p:=GG f) (p':=GD f (‖x-RR a‖^2)) (dsum _ _ _ _) (dn _ x),pd_norm_sq]; /-> ⊢ GD f (‖x - RR a‖ ^ 2) * (2 * (x.ofLp k - (RR a).ofLp k)) = … -/ ring
  simp only [e,pdF (g:=fun s=>2*GD f s) (d:=fun s=>2*G2 f s) (fun s=>(dsum _ _ _ s).const_mul 2),Fin.sum_univ_three,Ds,Es]
  --> ⊢ 2 * GD f (‖x - RR a‖ ^ 2) + 2 * (2 * G2 f (‖x - RR a‖ ^ 2)) * (x.ofLp 0 - (RR a).ofLp 0) ^ 2 + (2 * GD f (‖x - RR a‖ ^ 2) + 2 * (2 * G2 f (‖x - RR a‖ ^ 2)) * (x.ofLp 1 - (RR a).ofLp 1) ^ 2) + (2 * GD f (‖x - RR a‖ ^ 2) + 2 * (2 * G2 f (‖x - RR a‖ ^ 2)) * (x.ofLp 2 - (RR a).ofLp 2) ^ 2) = 6 * GD f (‖x - RR a‖ ^ 2) + 4 * ‖x - RR a‖ ^ 2 * G2 f (‖x - RR a‖ ^ 2)
  rw [nsq]; ring
def orb (a:ℕ) (x:Space) := Real.exp (-zp a*‖x-RR a‖)*Gs (10+a) a x
def Us (a:ℕ) (x:Space) := Gs (10+a) a x*((zp a*(1/‖x-RR a‖)-(4-3*tt a)*zp a^2/8)*Gs (10+a) a x+3*Ds (10+a) a x+2*‖x-RR a‖^2*Es (10+a) a x)
@[fun_prop] lemma wU (a) : Weight (Us a) := by unfold Us; /-> ⊢ Weight fun x => Gs (10 + a) a x * ((zp a * (1 / ‖x - RR a‖) - (4 - 3 * tt a) * zp a ^ 2 / 8) * Gs (10 + a) a x + 3 * Ds (10 + a) a x + 2 * ‖x - RR a‖ ^ 2 * Es (10 + a) a x) -/ fun_prop
lemma core (a) (z:0<zp a) (T:0 ≤ tt a ∧ tt a ≤ 1) {u:Space→ℝ} (hu:Test u) : ∫x,Us a x*u x^2 ≤ (∑k,∫x,Gs (10+a) a x^2*pd (unit k) u x^2)/2+tt a*3*zp a^5/(8*Real.pi)*(∫x,orb a x*u x)^2 := by
  have t : Test fun x=>Gs (10+a) a x*u x := ⟨(cG _ _).mul hu.1,hu.2.mul_left⟩
  have h := hydrogen_gap z (RR a) t
  --> h : (-zp a ^ 2 / 8 * ∫ (x : Space), (Gs (10 + a) a x * u x) ^ 2) - 3 * zp a ^ 5 / (8 * Real.pi) * (∫ (x : Space), Real.exp (-zp a * ‖x - RR a‖) * (Gs (10 + a) a x * u x)) ^ 2 ≤ form₁ (fun x => -zp a / ‖x - RR a‖) (fun x => Gs (10 + a) a x * u x) fun x => Gs (10 + a) a x * u x
  rw [form₁_self (by fun_prop) t.trial] at h
  --> h : … ≤ (∫ (x : Space), gradSq (fun x => Gs (10 + a) a x * u x) x) / 2 + ∫ (x : Space), -zp a / ‖x - RR a‖ * (Gs (10 + a) a x * u x) ^ 2
  have h' := coulomb_le t (RR a) (zp a)
  --> h' : 2 * zp a * ∫ (x : Space), 1 / ‖x - RR a‖ * (Gs (10 + a) a x * u x) ^ 2 ≤ (∫ (x : Space), gradSq (fun x => Gs (10 + a) a x * u x) x) + zp a ^ 2 * ∫ (x : Space), (Gs (10 + a) a x * u x) ^ 2
  have v : ∫x,-zp a/‖x-RR a‖*(Gs (10+a) a x*u x)^2= -zp a*∫x,1/‖x-RR a‖*(Gs (10+a) a x*u x)^2 := by
    rw [←integral_const_mul]; congr 1; funext x; /-> x : Space  ⊢ -zp a / ‖x - RR a‖ * (Gs (10 + a) a x * u x) ^ 2 = -zp a * (1 / ‖x - RR a‖ * (Gs (10 + a) a x * u x) ^ 2) -/ ring
  replace h := And.intro h h'
  --> h : … ∧ 2 * zp a * ∫ (x : Space), 1 / ‖x - RR a‖ * (Gs (10 + a) a x * u x) ^ 2 ≤ (∫ (x : Space), gradSq (fun x => Gs (10 + a) a x * u x) x) + zp a ^ 2 * ∫ (x : Space), (Gs (10 + a) a x * u x) ^ 2
  unfold gradSq at h
  --> h : … ≤ (∫ (x : Space), ∑ k, pd (unit k) (fun x => Gs (10 + a) a x * u x) x ^ 2) / 2 + … ∧ … ≤ (∫ (x : Space), ∑ k, pd (unit k) (fun x => Gs (10 + a) a x * u x) x ^ 2) + …
  rw [integral_finsetSum _ (by intros; fun_prop)] at h
  --> h : … ≤ (∑ i, ∫ (a_1 : Space), pd (unit i) (fun x => Gs (10 + a) a x * u x) a_1 ^ 2) / 2 + … ∧ … ≤ (∑ i, ∫ (a_1 : Space), pd (unit i) (fun x => Gs (10 + a) a x * u x) a_1 ^ 2) + …
  simp only [integral_pd_mul_sq (cG _ _) hu,sum_sub_distrib] at h
  --> h : … ≤ ((∑ x, ∫ (x_1 : Space), Gs (10 + a) a x_1 ^ 2 * pd (unit x) u x_1 ^ 2) - ∑ x, ∫ (x_1 : Space), Gs (10 + a) a x_1 * pd (unit x) (pd (unit x) (Gs (10 + a) a)) x_1 * u x_1 ^ 2) / 2 + … ∧ … ≤ ((∑ x, ∫ (x_1 : Space), Gs (10 + a) a x_1 ^ 2 * pd (unit x) u x_1 ^ 2) - ∑ x, ∫ (x_1 : Space), Gs (10 + a) a x_1 * pd (unit x) (pd (unit x) (Gs (10 + a) a)) x_1 * u x_1 ^ 2) + …
  have cp {f:Space→ℝ} (h:ContDiff ℝ (⊤:ℕ∞) f) (v) : ContDiff ℝ (⊤:ℕ∞) (pd v f) := (h.fderiv_right (by simp)).clm_apply contDiff_const
  have u2 : Test fun x=>u x^2 := by simp only [sq]; /-> ⊢ Test fun x => u x * u x -/ exact ⟨hu.1.mul hu.1,hu.2.mul_left⟩
  have e : ∑k,∫x,Gs (10+a) a x*pd (unit k) (pd (unit k) (Gs (10+a) a)) x*u x^2=∫x,(2*(Us a x*u x^2)+2*(-zp a/‖x-RR a‖*(Gs (10+a) a x*u x)^2)+(4-3*tt a)*zp a^2/4*(Gs (10+a) a x*u x)^2) := by
    rw [←integral_finsetSum]
    --> ⊢ ∫ (a_1 : Space), ∑ i, Gs (10 + a) a a_1 * pd (unit i) (pd (unit i) (Gs (10 + a) a)) a_1 * u a_1 ^ 2 = …
    · congr 1; funext x; rw [←sum_mul,←mul_sum,lapG,Us]; /-> x : Space  ⊢ Gs (10 + a) a x * (6 * Ds (10 + a) a x + 4 * ‖x - RR a‖ ^ 2 * Es (10 + a) a x) * u x ^ 2 = 2 * (Gs (10 + a) a x * ((zp a * (1 / ‖x - RR a‖) - (4 - 3 * tt a) * zp a ^ 2 / 8) * Gs (10 + a) a x + 3 * Ds (10 + a) a x + 2 * ‖x - RR a‖ ^ 2 * Es (10 + a) a x) * u x ^ 2) + … + … -/ ring
    --> ⊢ ∀ i ∈ univ, Integrable (fun x => Gs (10 + a) a x * pd (unit i) (pd (unit i) (Gs (10 + a) a)) x * u x ^ 2) volume
    · exact fun k _=>u2.integrable_mul ((cG _ _).mul (cp (cp (cG _ _) _) _)).continuous
  rw [e,integral_add (by fun_prop) (by fun_prop),integral_add (by fun_prop) (by fun_prop)] at h
  simp only [integral_const_mul] at h
  simp only [orb,mul_assoc] at h ⊢
  --> ⊢ ∫ (x : Space), Us a x * u x ^ 2 ≤ … + tt a * (3 * zp a ^ 5) / (8 * Real.pi) * (∫ (x : Space), Real.exp (-zp a * ‖x - RR a‖) * (Gs (10 + a) a x * u x)) ^ 2
  rw [v] at h
  simp only [div_eq_mul_inv,mul_inv] at h ⊢
  --> ⊢ ∫ (x : Space), Us a x * u x ^ 2 ≤ … * 2⁻¹ + tt a * (3 * zp a ^ 5) * (8⁻¹ * Real.pi⁻¹) * …
  linarith [mul_le_mul_of_nonneg_left h.1 T.1,mul_le_mul_of_nonneg_left h.2 (sub_nonneg.2 T.2)]
def ve (a:ℕ) (x:Space) := Vs a x-ZZ a/‖x-RR a‖
@[fun_prop] lemma wv (a) : Weight (ve a) := by unfold ve; /-> ⊢ Weight fun x => Vs a x - ZZ a / ‖x - RR a‖ -/ fun_prop
set_option maxHeartbeats 1600000 in
lemma oneb (B:Bx.Facts) (H:Lo.Facts) (u) (hu:Test u) : (ee-0.00009)*∫x,u x^2 ≤ form₁ (fun x=>∑a∈range 9,Gs (60+a) a x) u u+∑a∈range 9,tt a*3*zp a^5/(8*Real.pi)*(∫x,orb a x*u x)^2 := by
  have b := barta (e:=unit) (w:=fun _ x=>0.99928-∑a∈range 9,Gs (10+a) a x^2) (V:=fun x=>2*((ee-0.00009)-∑a∈range 9,(0.00001*(1/‖x-RR a‖^2)+Gs (60+a) a x+Us a x))) hu
    (fun k=>WeakDeriv.sum (range 9) fun a _=>Tempered.weakDeriv (f:=fun x=>Gs (30+a) a x*(x k-RR a k)) (by fun_prop) (unit k)) (by intro; fun_prop) (by fun_prop) (by
      filter_upwards [ae_all_iff.2 fun a=>volume.ae_ne (RR a)] with x hx
      --> x : Space;  hx : ∀ (i : ℕ), x ≠ RR i  ⊢ (long)
      have g := good B (pick (x 0) (x 1) (x 2))
      --> g : Good (pick (x.ofLp 0) (x.ofLp 1) (x.ofLp 2))  ⊢ (long)
      have e (f a) : gs (pick (x 0) (x 1) (x 2)) f a=Gs (10+20*f+a) a x := by simp [gs,Gs,nsq,sum_range_succ,pick,RRk]
      have pk (k:Fin 3) : pick (x 0) (x 1) (x 2) k=x k := by fin_cases k <;> rfl
      simp only [Good,e,←sq,Nat.reduceMul,Nat.reduceAdd,Finset.sum_range (n:=3),pk,←RRk] at g
      --> g : 0 < 0.99928 - ∑ x_1 ∈ range 9, Gs (10 + x_1) x_1 x ^ 2 ∧ 0 < (0.99928 - ∑ x_1 ∈ range 9, Gs (10 + x_1) x_1 x ^ 2) * (∑ x_1 ∈ range 9, Gs (50 + x_1) x_1 x - ee) + (0.99928 - ∑ x_1 ∈ range 9, Gs (10 + x_1) x_1 x ^ 2) * (∑ x_1 ∈ range 9, Gs (50 + x_1) x_1 x - ee) - ∑ x_1, (∑ x_2 ∈ range 9, Gs (30 + x_2) x_2 x * (x.ofLp x_1 - (RR x_2).ofLp x_1)) ^ 2
      --> ⊢ (long)
      refine ⟨fun k=>⟨g.1.le,fun h=>absurd h g.1.ne'⟩,?_⟩
      --> ⊢ 2 * (ee - 9e-5 - ∑ a ∈ range 9, (1e-5 * (1 / ‖x - RR a‖ ^ 2) + Gs (60 + a) a x + Us a x)) ≤ ∑ k, (∑ a ∈ range 9, pd (unit k) (fun x => Gs (30 + a) a x * (x.ofLp k - (RR a).ofLp k)) x - (∑ a ∈ range 9, Gs (30 + a) a x * (x.ofLp k - (RR a).ofLp k)) ^ 2 / (0.99928 - ∑ a ∈ range 9, Gs (10 + a) a x ^ 2))
      have d (a) : ∑k,pd (unit k) (fun x=>Gs (30+a) a x*(x k-RR a k)) x=2*Dv a (‖x-RR a‖^2) := by
        simp only [Gs,pdF (g:=GG (30+a)) (d:=GD (30+a)) (dsum _ _ _),Fin.sum_univ_three,Dv]; rw [nsq]; ring
      rw [sum_sub_distrib,sum_comm,←sum_div]
      --> ⊢ … ≤ ∑ y ∈ range 9, ∑ x_1, pd (unit x_1) (fun x => Gs (30 + y) y x * (x.ofLp x_1 - (RR y).ofLp x_1)) x - (∑ i, (∑ a ∈ range 9, Gs (30 + a) a x * (x.ofLp i - (RR a).ofLp i)) ^ 2) / …
      have q : (∑k,(∑a∈range 9,Gs (30+a) a x*(x k-RR a k))^2)/(0.99928-∑a∈range 9,Gs (10+a) a x^2) ≤ 2*(∑a∈range 9,Gs (50+a) a x-ee) := by rw [div_le_iff₀ g.1]; /-> ⊢ ∑ k, … ≤ … * (0.99928 - ∑ x_1 ∈ range 9, Gs (10 + x_1) x_1 x ^ 2) -/ linarith [g.2]
      have r : ∑a∈range 9,(Gs (50+a) a x-0.00001) ≤ ∑a∈range 9,(0.00001*(1/‖x-RR a‖^2)+Gs (60+a) a x+Dv a (‖x-RR a‖^2)+Us a x) := sum_le_sum fun a ha=>r2 H a (mem_range.1 ha) (norm_sub_pos_iff.2 (hx a))
      simp only [d,sum_add_distrib,←mul_sum] at r ⊢
      --> r : … ≤ 1e-5 * ∑ i ∈ range 9, 1 / ‖x - RR i‖ ^ 2 + ∑ x_1 ∈ range 9, Gs (60 + x_1) x_1 x + ∑ x_1 ∈ range 9, Dv x_1 (‖x - RR x_1‖ ^ 2) + ∑ x_1 ∈ range 9, Us x_1 x
      --> ⊢ 2 * (ee - 9e-5 - (1e-5 * ∑ i ∈ range 9, 1 / ‖x - RR i‖ ^ 2 + ∑ x_1 ∈ range 9, Gs (60 + x_1) x_1 x + ∑ x_1 ∈ range 9, Us x_1 x)) ≤ 2 * ∑ i ∈ range 9, Dv i (‖x - RR i‖ ^ 2) - …
      rw [sum_sub_distrib,sum_const,card_range,nsmul_eq_mul] at r
      --> r : ∑ x_1 ∈ range 9, Gs (50 + x_1) x_1 x - ↑9 * 1e-5 ≤ …
      push_cast at r; /-> r : … - 9 * 1e-5 ≤ … -/ linarith)
  --> b : ∫ (x : Space), 2 * (ee - 9e-5 - ∑ a ∈ range 9, (1e-5 * (1 / ‖x - RR a‖ ^ 2) + Gs (60 + a) a x + Us a x)) * u x ^ 2 ≤ ∫ (x : Space), ∑ k, (0.99928 - ∑ a ∈ range 9, Gs (10 + a) a x ^ 2) * pd (unit k) u x ^ 2
  have c := sum_le_sum fun a (ha:a∈range 9)=>add_le_add (core a (H.1 a (mem_range.1 ha)) (H.2.2.2.2.1 a (mem_range.1 ha)) hu) (mul_le_mul_of_nonneg_left (hardy hu (RR a)) (show (0:ℝ) ≤ 0.00001 by norm_num))
  --> c : ∑ i ∈ range 9, ((∫ (x : Space), Us i x * u x ^ 2) + 1e-5 * ∫ (x : Space), 1 / ‖x - RR i‖ ^ 2 * u x ^ 2) ≤ ∑ i ∈ range 9, ((∑ k, ∫ (x : Space), Gs (10 + i) i x ^ 2 * pd (unit k) u x ^ 2) / 2 + tt i * 3 * zp i ^ 5 / (8 * Real.pi) * (∫ (x : Space), orb i x * u x) ^ 2 + 1e-5 * (4 * ∫ (x : Space), gradSq u x))
  rw [form₁_self (by fun_prop) hu.trial]
  --> ⊢ … ≤ ((∫ (x : Space), gradSq u x) / 2 + ∫ (x : Space), (∑ a ∈ range 9, Gs (60 + a) a x) * u x ^ 2) + …
  generalize ee-0.00009=e at *
  --> e : ℝ;  b : ∫ (x : Space), 2 * (e - …) * u x ^ 2 ≤ …  ⊢ e * ∫ (x : Space), u x ^ 2 ≤ …
  have g : ∫x,gradSq u x=∑k,∫x,pd (unit k) u x^2 := integral_finsetSum _ (by intros; /-> i✝ : Fin 3;  a✝ : i✝ ∈ univ  ⊢ Integrable (fun x => pd (unit i✝) u x ^ 2) volume -/ fun_prop)
  simp only [mul_assoc,sub_mul,sum_mul,add_mul] at b ⊢
  --> b : ∫ (x : Space), 2 * (e * u x ^ 2 - ∑ x_1 ∈ range 9, (1e-5 * (1 / ‖x - RR x_1‖ ^ 2 * u x ^ 2) + Gs (60 + x_1) x_1 x * u x ^ 2 + Us x_1 x * u x ^ 2)) ≤ ∫ (x : Space), ∑ x_1, (0.99928 * pd (unit x_1) u x ^ 2 - ∑ i ∈ range 9, Gs (10 + i) i x ^ 2 * pd (unit x_1) u x ^ 2)
  --> ⊢ e * ∫ (x : Space), u x ^ 2 ≤ ((∫ (x : Space), gradSq u x) / 2 + ∫ (x : Space), ∑ i ∈ range 9, Gs (60 + i) i x * u x ^ 2) + ∑ x ∈ range 9, tt x * (3 * zp x ^ 5) / (8 * Real.pi) * (∫ (x_1 : Space), orb x x_1 * u x_1) ^ 2
  simp (disch:=intros; fun_prop) only [integral_const_mul,integral_sub,integral_finsetSum,integral_add] at b ⊢
  --> b : 2 * ((e * ∫ (a : Space), u a ^ 2) - ∑ x ∈ range 9, (((1e-5 * ∫ (a : Space), 1 / ‖a - RR x‖ ^ 2 * u a ^ 2) + ∫ (a : Space), Gs (60 + x) x a * u a ^ 2) + ∫ (a : Space), Us x a * u a ^ 2)) ≤ ∑ x, ((0.99928 * ∫ (a : Space), pd (unit x) u a ^ 2) - ∑ i ∈ range 9, ∫ (a : Space), Gs (10 + i) i a ^ 2 * pd (unit x) u a ^ 2)
  --> ⊢ e * ∫ (x : Space), u x ^ 2 ≤ ((∫ (x : Space), gradSq u x) / 2 + ∑ i ∈ range 9, ∫ (a : Space), Gs (60 + i) i a * u a ^ 2) + …
  simp only [sum_add_distrib,sum_sub_distrib,←mul_sum,←sum_div,sum_const,card_range,nsmul_eq_mul] at b c
  --> b : 2 * ((e * ∫ (a : Space), u a ^ 2) - (((1e-5 * ∑ i ∈ range 9, ∫ (a : Space), 1 / ‖a - RR i‖ ^ 2 * u a ^ 2) + ∑ x ∈ range 9, …) + ∑ x ∈ range 9, ∫ (a : Space), Us x a * u a ^ 2)) ≤ (0.99928 * ∑ i, ∫ (a : Space), pd (unit i) u a ^ 2) - ∑ x, …
  --> c : (∑ x ∈ range 9, ∫ (x_1 : Space), Us x x_1 * u x_1 ^ 2) + 1e-5 * ∑ i ∈ range 9, … ≤ (∑ i ∈ range 9, ∑ k, …) / 2 + ∑ x ∈ range 9, tt x * 3 * zp x ^ 5 / (8 * Real.pi) * (∫ (x_1 : Space), orb x x_1 * u x_1) ^ 2 + 1e-5 * (4 * (↑9 * ∫ (x : Space), gradSq u x))
  rw [sum_comm] at c
  --> c : … ≤ (∑ y, ∑ x ∈ range 9, ∫ (x_1 : Space), Gs (10 + x) x x_1 ^ 2 * pd (unit y) u x_1 ^ 2) / 2 + … + …
  push_cast at c
  --> c : … ≤ … + 1e-5 * (4 * (9 * ∫ (x : Space), gradSq u x))
  simp only [mul_assoc] at c
  --> c : … ≤ … + ∑ x ∈ range 9, tt x * (3 * zp x ^ 5) / (8 * Real.pi) * … + …
  linarith
def gt (a x y z:ℝ) (l m o:ℕ) := gto a !₂[x,y,z] ![l,m,o]
def g1 (i j l m o:ℕ) := gt (AA (20+i) j) (XX i 0) (XX i 1) (XX i 2) l m o
def g2 (i j b n:ℕ) := let A:=AA (20+i) j; let B:=AA (60+b) n
  gt (A+B) ((A*XX i 0+B*XX b 0)/(A+B)) ((A*XX i 1+B*XX b 1)/(A+B)) ((A*XX i 2+B*XX b 2)/(A+B)) 0 0 0
lemma tgt {a x y z l m o} (h:0<a) : Trial (gt a x y z l m o) := by unfold gt; /-> ⊢ Trial (gto a !₂[x, y, z] ![l, m, o]) -/ fun_prop (disch:=assumption)
@[fun_prop] lemma t1 (i j l m o) : Trial (g1 i j l m o) := tgt (Apos _ _)
@[fun_prop] lemma t2 (i j b n) : Trial (g2 i j b n) := tgt (add_pos (Apos _ _) (Apos _ _))
def uu (i:ℕ) (x:Space) := ∑j∈range (NN (20+i)),CC (20+i) j*g1 i j 0 0 0 x
def f1 (i j:ℕ) (x:Space) := (3*AA (20+i) j-(ee-0.00009))*g1 i j 0 0 0 x-2*AA (20+i) j^2*(g1 i j 2 0 0 x+g1 i j 0 2 0 x+g1 i j 0 0 2 x)+∑b∈range 9,∑n∈range (NN (60+b)),cw i j b n*g2 i j b n x
def ff (i:ℕ) (x:Space) := ∑j∈range (NN (20+i)),CC (20+i) j*f1 i j x
@[fun_prop] lemma tu (i) : Trial (uu i) := by unfold uu; /-> ⊢ Trial fun x => ∑ j ∈ range (NN (20 + i)), CC (20 + i) j * g1 i j 0 0 0 x -/ fun_prop
@[fun_prop] lemma tf1 (i j) : Trial (f1 i j) := by unfold f1; /-> ⊢ Trial fun x => (3 * AA (20 + i) j - (ee - 9e-5)) * g1 i j 0 0 0 x - 2 * AA (20 + i) j ^ 2 * (g1 i j 2 0 0 x + g1 i j 0 2 0 x + g1 i j 0 0 2 x) + ∑ b ∈ range 9, ∑ n ∈ range (NN (60 + b)), cw i j b n * g2 i j b n x -/ fun_prop
@[fun_prop] lemma tf (i) : Trial (ff i) := by unfold ff; /-> ⊢ Trial fun x => ∑ j ∈ range (NN (20 + i)), CC (20 + i) j * f1 i j x -/ fun_prop
lemma isum (n) (c:ℕ→ℝ) (f:ℕ→Space→ℝ) (h:∀j,Trial (f j)) {g:Space→ℝ} (t:Trial g) : ∫x,(∑j∈range n,c j*f j x)*g x=∑j∈range n,c j*∫x,f j x*g x := by
  simp only [sum_mul,mul_assoc]; rw [integral_finsetSum _ (by intros; fun_prop)]; simp only [integral_const_mul]
lemma rep (i j) {g:Space→ℝ} (t:Trial g) : ∫x,f1 i j x*g x=(3*AA (20+i) j-(ee-0.00009))*(∫x,g1 i j 0 0 0 x*g x)-2*AA (20+i) j^2*((∫x,g1 i j 2 0 0 x*g x)+(∫x,g1 i j 0 2 0 x*g x)+∫x,g1 i j 0 0 2 x*g x)+∑b∈range 9,∑n∈range (NN (60+b)),cw i j b n*∫x,g2 i j b n x*g x := by
  unfold f1
  --> ⊢ ∫ (x : Space), ((3 * AA (20 + i) j - (ee - 9e-5)) * g1 i j 0 0 0 x - 2 * AA (20 + i) j ^ 2 * (g1 i j 2 0 0 x + g1 i j 0 2 0 x + g1 i j 0 0 2 x) + ∑ b ∈ range 9, ∑ n ∈ range (NN (60 + b)), cw i j b n * g2 i j b n x) * g x = …
  generalize 3*AA (20+i) j-(ee-0.00009)=p
  --> p : ℝ
  --> ⊢ ∫ (x : Space), (p * g1 i j 0 0 0 x - … + …) * g x = (p * ∫ (x : Space), g1 i j 0 0 0 x * g x) - … + …
  generalize 2*AA (20+i) j^2=q
  --> q : ℝ  ⊢ ∫ (x : Space), (p * g1 i j 0 0 0 x - q * … + …) * g x = … - q * … + …
  simp only [add_mul,sub_mul,sum_mul,mul_assoc]
  --> ⊢ ∫ (x : Space), p * (g1 i j 0 0 0 x * g x) - q * (g1 i j 2 0 0 x * g x + g1 i j 0 2 0 x * g x + g1 i j 0 0 2 x * g x) + ∑ x_1 ∈ range 9, ∑ x_2 ∈ range (NN (60 + x_1)), cw i j x_1 x_2 * (g2 i j x_1 x_2 x * g x) = …
  simp (disch:=intros; fun_prop) only [integral_const_mul,integral_sub,integral_finsetSum,integral_add]
lemma fI (i) {a x y z l m o} (h:0<a) : ∫p,gt a x y z l m o p*ff i p=I1 i a x y z l m o := by
  have e {b X Y Z L M O} (k:0<b) : ∫p,gt b X Y Z L M O p*gt a x y z l m o p=I0 a x y z l m o b X Y Z L M O := by
    unfold gt; rw [gto_overlap (add_pos k h),Fin.prod_univ_three]
    --> ⊢ qm_overlap b (!₂[X, Y, Z].ofLp 0) (![L, M, O] 0) a (!₂[x, y, z].ofLp 0) (![l, m, o] 0) * qm_overlap b (!₂[X, Y, Z].ofLp 1) (![L, M, O] 1) a (!₂[x, y, z].ofLp 1) (![l, m, o] 1) * qm_overlap b (!₂[X, Y, Z].ofLp 2) (![L, M, O] 2) a (!₂[x, y, z].ofLp 2) (![l, m, o] 2) = I0 a x y z l m o b X Y Z L M O
    show qm_overlap b X L a x l*qm_overlap b Y M a y m*qm_overlap b Z O a z o=_
    --> ⊢ qm_overlap b X L a x l * qm_overlap b Y M a y m * qm_overlap b Z O a z o = I0 a x y z l m o b X Y Z L M O
    dsimp only [I0]; split_ifs with q
    --> q : l + m + o + L + M + O = 0
    --> ⊢ … = Real.exp (-(b * a / (b + a)) * ((X - x) ^ 2 + (Y - y) ^ 2 + (Z - z) ^ 2)) * √(Real.pi / (b + a)) ^ 3
    · obtain ⟨rfl,rfl,rfl,rfl,rfl,rfl⟩ : l=0∧m=0∧o=0∧L=0∧M=0∧O=0 := by omega
      --> ⊢ qm_overlap b X 0 a x 0 * qm_overlap b Y 0 a y 0 * qm_overlap b Z 0 a z 0 = …
      have e (a b c) : qm_expansion 0 0 0 a b c=1 := by rw [qm_expansion]; simp
      simp only [qm_overlap,qm_product,e,mul_add,Real.exp_add]; /-> ⊢ Real.exp (-(b * a / (b + a)) * (X - x) ^ 2) * 1 * √(Real.pi / (b + a)) * (Real.exp (-(b * a / (b + a)) * (Y - y) ^ 2) * 1 * √(Real.pi / (b + a))) * (Real.exp (-(b * a / (b + a)) * (Z - z) ^ 2) * 1 * √(Real.pi / (b + a))) = Real.exp (-(b * a / (b + a)) * (X - x) ^ 2) * Real.exp (-(b * a / (b + a)) * (Y - y) ^ 2) * Real.exp (-(b * a / (b + a)) * (Z - z) ^ 2) * √(Real.pi / (b + a)) ^ 3 -/ ring
    --> q : ¬l + m + o + L + M + O = 0
    --> ⊢ … = qm_overlap b X L a x l * qm_overlap b Y M a y m * qm_overlap b Z O a z o
    · rfl
  simp only [mul_comm _ (ff i _)]
  --> ⊢ ∫ (p : Space), ff i p * gt a x y z l m o p = I1 i a x y z l m o
  unfold ff; rw [isum _ _ _ (tf1 i) (tgt h)]
  --> ⊢ ∑ j ∈ range (NN (20 + i)), CC (20 + i) j * ∫ (x_1 : Space), f1 i j x_1 * gt a x y z l m o x_1 = I1 i a x y z l m o
  simp only [rep _ _ (tgt h),g1,g2,e (Apos _ _),e (add_pos (Apos _ _) (Apos _ _))]; rfl
lemma fnorm (i) : ∫x,ff i x^2=nrm i := by
  simp only [sq]
  --> ⊢ ∫ (x : Space), ff i x * ff i x = nrm i
  refine (isum (NN (20+i)) (CC (20+i)) _ (tf1 i) (tf i)).trans ?_
  --> ⊢ ∑ j ∈ range (NN (20 + i)), CC (20 + i) j * ∫ (x : Space), f1 i j x * ff i x = nrm i
  simp only [rep _ _ (tf i),g1,g2,fI i (Apos _ _),fI i (add_pos (Apos _ _) (Apos _ _))]; rfl
def vt (x:Space) := ∑a∈range 9,Gs (60+a) a x
@[fun_prop] lemma wt : Weight vt := by unfold vt; /-> ⊢ Weight fun x => ∑ a ∈ range 9, Gs (60 + a) a x -/ fun_prop
lemma sen (i) {g:Space→ℝ} (t:Trial g) : form₁ vt (uu i) g=∫x,(ff i x+(ee-0.00009)*uu i x)*g x := by
  have e (j) : form₁ vt (g1 i j 0 0 0) g=∫x,(f1 i j x+(ee-0.00009)*g1 i j 0 0 0 x)*g x := by
    refine green₁ [] wt (t1 ..) t (by fun_prop) (fun x _=>ContDiff.contDiffAt (by unfold g1 gt; fun_prop)) fun x _=>?_
    --> x : Space;  x✝ : x ∉ []
    --> ⊢ -lap (g1 i j 0 0 0) x / 2 + vt x * g1 i j 0 0 0 x = f1 i j x + (ee - 9e-5) * g1 i j 0 0 0 x
    have m (b n) : cw i j b n*g2 i j b n x=CC (60+b) n*Real.exp (-AA (60+b) n*‖x-RR b‖^2)*g1 i j 0 0 0 x := by
      have q : Real.exp (-AA (60+b) n*‖x-RR b‖^2)=gto (AA (60+b) n) (RR b) ![0,0,0] x := by simp [gto,Fin.prod_univ_three]
      have c (a b:ℝ) (A B:Space) : productCentre a A b B=!₂[(a*A 0+b*B 0)/(a+b),(a*A 1+b*B 1)/(a+b),(a*A 2+b*B 2)/(a+b)] := by ext k; /-> k : Fin 3  ⊢ (productCentre a A b B).ofLp k = ….ofLp k -/ fin_cases k <;> rfl
      have d0 (p x) : qm_gauss_derivative 0 p x=1 := by rw [qm_gauss_derivative]; /-> ⊢ (if 0 = 0 then 1 else -2 * p * if 0 = 1 then x else x * qm_gauss_derivative (0 - 1) p x + ↑(0 - 1) * qm_gauss_derivative (0 - 2) p x) = 1 -/ simp
      rw [q,mul_right_comm,mul_assoc,g1,gt,gto_mul (add_pos (Apos _ _) (Apos _ _))]
      --> ⊢ cw i j b n * g2 i j b n x = CC (60 + b) n * hermiteSum (AA (20 + i) j) !₂[XX i 0, XX i 1, XX i 2] ![0, 0, 0] (AA (60 + b) n) (RR b) ![0, 0, 0] fun t => hermiteGauss (AA (20 + i) j + AA (60 + b) n) t (productCentre (AA (20 + i) j) !₂[XX i 0, XX i 1, XX i 2] (AA (60 + b) n) (RR b) - x)
      simp [hermiteSum,c,cw,g2,gt,gto,hermiteGauss,d0,Fin.prod_univ_three,RR,norm_sub_rev,mul_assoc]
    have u : ∀k:Fin 3,Function.update ![0,0,0] k 2=![![2,0,0],![0,2,0],![0,0,(2:ℕ)]] k := by decide
    simp only [f1,m,←sum_mul,vt,Gs,GG]
    simp [g1,gt,lap_gto,Fin.sum_univ_three,u]; ring
  have q := form₁_sum_sum wt (range (NN (20+i))) (range 1) (CC (20+i)) (fun _=>1) (fun j _=>t1 i j 0 0 0) (fun _ _=>t)
  --> q : (form₁ vt (fun x => ∑ i_1 ∈ range (NN (20 + i)), CC (20 + i) i_1 * g1 i i_1 0 0 0 x) fun x => ∑ j ∈ range 1, 1 * g x) = ∑ i_1 ∈ range (NN (20 + i)), ∑ j ∈ range 1, CC (20 + i) i_1 * form₁ vt (g1 i i_1 0 0 0) g * 1
  simp only [sum_range_one,one_mul,mul_one] at q
  --> q : (form₁ vt … fun x => g x) = ∑ x ∈ range (NN (20 + i)), CC (20 + i) x * form₁ vt (g1 i x 0 0 0) g
  refine q.trans ?_
  --> ⊢ ∑ x ∈ range (NN (20 + i)), CC (20 + i) x * form₁ vt (g1 i x 0 0 0) g = …
  simp only [e]
  --> ⊢ ∑ x ∈ range (NN (20 + i)), CC (20 + i) x * ∫ (x_1 : Space), (f1 i x x_1 + (ee - 9e-5) * g1 i x 0 0 0 x_1) * g x_1 = …
  rw [←isum _ _ _ (by intro; fun_prop) t]
  --> ⊢ ∫ (x : Space), (∑ j ∈ range (NN (20 + i)), CC (20 + i) j * (f1 i j x + (ee - 9e-5) * g1 i j 0 0 0 x)) * g x = …
  congr 1; funext x; congr 1
  --> x : Space  ⊢ ∑ j ∈ range (NN (20 + i)), … = ff i x + (ee - 9e-5) * uu i x
  simp only [ff,uu,mul_sum,←sum_add_distrib]; /-> ⊢ … = ∑ x_1 ∈ range (NN (20 + i)), (CC (20 + i) x_1 * f1 i x_1 x + (ee - 9e-5) * (CC (20 + i) x_1 * g1 i x_1 0 0 0 x)) -/ exact sum_congr rfl fun _ _=>by ring
lemma twob (B:Bx.Facts) (H:Lo.Facts) (u) (hu:Test u) : (0.99928*(ee-0.00009)-0.0009)*∫x,u x^2 ≤ form₁ (fun x=>∑a∈range 9,ve a x) u u+∑a∈range 2,0.99928*(∫x,ff a x*u x)^2 := by
  have F := isL2Form_form₁ wt
  --> F : IsL2Form Trial (form₁ vt)
  have few : FewBelow Test (form₁ vt) (ee-0.00009) 2 := by
    refine IndexLE.of_conditions F.test.toIsForm.toIsSubspace (range 2) (fun a f=>∫x,orb a x*f x) (fun a ha=>linearOn_overlap fun f hf=>?_) (by simp) fun f hf z=>?_
    --> a : ℕ;  ha : a ∈ range 2;  f : Space → ℝ;  hf : Test f  ⊢ Integrable (fun x => orb a x * f x) volume
    · have := H.1 a (by have := mem_range.1 ha; omega); unfold orb; /-> this : 0 < zp a  ⊢ Integrable (fun x => Real.exp (-zp a * ‖x - RR a‖) * Gs (10 + a) a x * f x) volume -/ fun_prop (disch:=positivity)
    --> f : Space → ℝ;  hf : Test f;  z : ∀ a ∈ range 2, ∫ (x : Space), orb a x * f x = 0
    --> ⊢ 0 ≤ form₁ vt f f - (ee - 9e-5) * ∫ (x : Space), f x ^ 2
    have o := oneb B H f hf
    --> o : (ee - 9e-5) * ∫ (x : Space), f x ^ 2 ≤ form₁ (fun x => ∑ a ∈ range 9, Gs (60 + a) a x) f f + ∑ a ∈ range 9, tt a * 3 * zp a ^ 5 / (8 * Real.pi) * (∫ (x : Space), orb a x * f x) ^ 2
    rw [sum_eq_zero (f:=fun a=>tt a*3*zp a^5/(8*Real.pi)*(∫x,orb a x*f x)^2),add_zero] at o
    --> o : (ee - 9e-5) * ∫ (x : Space), f x ^ 2 ≤ form₁ (fun x => ∑ a ∈ range 9, Gs (60 + a) a x) f f
    · exact sub_nonneg.2 o
    --> ⊢ ∀ x ∈ range 9, tt x * 3 * zp x ^ 5 / (8 * Real.pi) * (∫ (x_1 : Space), orb x x_1 * f x_1) ^ 2 = 0
    intro a _; by_cases h:a<2
    --> a : ℕ;  a✝ : a ∈ range 9;  h : a < 2
    --> ⊢ tt a * 3 * zp a ^ 5 / (8 * Real.pi) * (∫ (x : Space), orb a x * f x) ^ 2 = 0
    · simp [z a (mem_range.2 h)]
    --> a : ℕ;  a✝ : a ∈ range 9;  h : ¬a < 2
    --> ⊢ tt a * 3 * zp a ^ 5 / (8 * Real.pi) * (∫ (x : Space), orb a x * f x) ^ 2 = 0
    · rw [tt,if_neg h]; /-> ⊢ 0 * 3 * zp a ^ 5 / (8 * Real.pi) * (∫ (x : Space), orb a x * f x) ^ 2 = 0 -/ simp
  have L := F.lehmann_operator (u:=uu) (h:=fun i x=>ff i x+(ee-0.00009)*uu i x) (fewBelow_trial wt few) (fun i _=>⟨tu i,Decays₂.memLp (by fun_prop),fun g t=>sen i t⟩) (psd_congr H.2.2.2.2.2.2.1 fun i _ j _=>by
    --> i : ℕ;  x✝¹ : i < 2;  j : ℕ;  x✝ : j < 2
    --> ⊢ (-∑ n ∈ range (NN (20 + j)), CC (20 + j) n * I1 i (AA (20 + j) n) (XX j 0) (XX j 1) (XX j 2) 0 0 0 - if i = j then 1 else 0) = ((ee - 9e-5) * ∫ (x : Space), uu i x * uu j x) - form₁ vt (uu i) (uu j) - if i = j then 1 else 0
    have e : ∫x,ff i x*uu j x=∑n∈range (NN (20+j)),CC (20+j) n*I1 i (AA (20+j) n) (XX j 0) (XX j 1) (XX j 2) 0 0 0 := by
      simp only [mul_comm (ff i _),uu]; rw [isum _ _ _ (fun n=>t1 j n 0 0 0) (tf i)]; /-> ⊢ ∑ j_1 ∈ range (NN (20 + j)), CC (20 + j) j_1 * ∫ (x : Space), g1 j j_1 0 0 0 x * ff i x = … -/ simp only [g1,fI i (Apos _ _)]
    rw [sen i (tu j)]; simp only [add_mul,mul_assoc]
    --> ⊢ … = (… - ∫ (x : Space), ff i x * uu j x + (ee - 9e-5) * (uu i x * uu j x)) - if i = j then 1 else 0
    rw [integral_add (by fun_prop) (by fun_prop),integral_const_mul,e]; ring) u hu.trial
  --> L : ((ee - 9e-5) * ∫ (x : Space), u x ^ 2) - ∑ i ∈ range 2, (∫ (x : Space), (ff i x + (ee - 9e-5) * uu i x - (ee - 9e-5) * uu i x) * u x) ^ 2 ≤ form₁ vt u u
  simp only [add_sub_cancel_right] at L
  --> L : ((ee - 9e-5) * ∫ (x : Space), u x ^ 2) - ∑ x ∈ range 2, (∫ (x_1 : Space), ff x x_1 * u x_1) ^ 2 ≤ form₁ vt u u
  have b : ∫x,(0.99928*vt x-0.0009)*u x^2 ≤ ∫x,(∑a∈range 9,(0.00001*(1/‖x-RR a‖^2)+ve a x))*u x^2 := by
    refine integral_mono_ae (by fun_prop) (by fun_prop) ?_
    --> ⊢ (fun x => (0.99928 * vt x - 9e-4) * u x ^ 2) ≤ᵐ[volume] fun x => …
    filter_upwards [ae_all_iff.2 fun a=>volume.ae_ne (RR a)] with x hx
    --> x : Space;  hx : ∀ (i : ℕ), x ≠ RR i
    --> ⊢ (0.99928 * vt x - 9e-4) * u x ^ 2 ≤ (∑ a ∈ range 9, (1e-5 * (1 / ‖x - RR a‖ ^ 2) + ve a x)) * u x ^ 2
    refine mul_le_mul_of_nonneg_right ?_ (sq_nonneg _)
    --> ⊢ 0.99928 * vt x - 9e-4 ≤ ∑ a ∈ range 9, (1e-5 * (1 / ‖x - RR a‖ ^ 2) + ve a x)
    trans ∑a∈range 9,(0.99928*Gs (60+a) a x-0.0001)
    --> ⊢ 0.99928 * vt x - 9e-4 ≤ ∑ a ∈ range 9, (0.99928 * Gs (60 + a) a x - 1e-4)
    · rw [sum_sub_distrib,←mul_sum,vt]; /-> ⊢ 0.99928 * ∑ a ∈ range 9, Gs (60 + a) a x - 9e-4 ≤ 0.99928 * ∑ i ∈ range 9, Gs (60 + i) i x - ∑ x ∈ range 9, 1e-4 -/ norm_num
    --> ⊢ ∑ a ∈ range 9, (0.99928 * Gs (60 + a) a x - 1e-4) ≤ ∑ a ∈ range 9, (1e-5 * (1 / ‖x - RR a‖ ^ 2) + ve a x)
    refine sum_le_sum fun a ha=>?_
    --> a : ℕ;  ha : a ∈ range 9  ⊢ 0.99928 * Gs (60 + a) a x - 1e-4 ≤ 1e-5 * (1 / ‖x - RR a‖ ^ 2) + ve a x
    have := mle (((minorant_poles 0.00001 (-ZZ a) (by norm_num)).add (.sum (J:=NN (60+a)) fun j _=>minorant_gaussian (-0.99928*CC (60+a) j) (Apos (60+a) j).le)).add (.sum (J:=6) fun j _=>.sum (J:=NN 0) fun i _=>minorant_gaussian (CC (70+a) j*kc i (AA (70+a) j)) (kapos i (70+a) j).le)) (norm_sub_pos_iff.2 (hx a)) (H.2.2.2.1 a (mem_range.1 ha))
    --> this : -1e-4 ≤ 1e-5 / ‖x - RR a‖ ^ 2 + -ZZ a / ‖x - RR a‖ + ∑ j ∈ range (NN (60 + a)), -0.99928 * CC (60 + a) j * Real.exp (-AA (60 + a) j * ‖x - RR a‖ ^ 2) + ∑ j ∈ range 6, ∑ j_1 ∈ range (NN 0), CC (70 + a) j * kc j_1 (AA (70 + a) j) * Real.exp (-ka j_1 (AA (70 + a) j) * ‖x - RR a‖ ^ 2)
    simp only [ve,Vs,Vr,KK,Gs,GG,mul_assoc,←mul_sum] at this ⊢
    --> this : -1e-4 ≤ … + -0.99928 * ∑ i ∈ range (NN (60 + a)), CC (60 + a) i * Real.exp (-AA (60 + a) i * ‖x - RR a‖ ^ 2) + ∑ x_1 ∈ range 6, CC (70 + a) x_1 * ∑ i ∈ range (NN 0), kc i (AA (70 + a) x_1) * Real.exp (-ka i (AA (70 + a) x_1) * ‖x - RR a‖ ^ 2)
    --> ⊢ 0.99928 * ∑ j ∈ range (NN (60 + a)), CC (60 + a) j * Real.exp (-AA (60 + a) j * ‖x - RR a‖ ^ 2) - 1e-4 ≤ 1e-5 * (1 / ‖x - RR a‖ ^ 2) + (∑ j ∈ range 6, CC (70 + a) j * ∑ k ∈ range (NN 0), kc k (AA (70 + a) j) * Real.exp (-ka k (AA (70 + a) j) * ‖x - RR a‖ ^ 2) - ZZ a / ‖x - RR a‖)
    linear_combination this
  have c := sum_le_sum fun a (ha:a∈range 9)=>hardy hu (RR a)
  --> c : ∑ i ∈ range 9, ∫ (x : Space), 1 / ‖x - RR i‖ ^ 2 * u x ^ 2 ≤ ∑ i ∈ range 9, 4 * ∫ (x : Space), gradSq u x
  rw [form₁_self (by fun_prop) hu.trial] at L ⊢
  --> L : … ≤ (∫ (x : Space), gradSq u x) / 2 + ∫ (x : Space), vt x * u x ^ 2
  --> ⊢ … ≤ ((∫ (x : Space), gradSq u x) / 2 + ∫ (x : Space), (∑ a ∈ range 9, ve a x) * u x ^ 2) + …
  simp only [mul_assoc,sub_mul,sum_mul,add_mul] at b ⊢
  --> b : ∫ (x : Space), 0.99928 * (vt x * u x ^ 2) - 9e-4 * u x ^ 2 ≤ ∫ (x : Space), ∑ x_1 ∈ range 9, (1e-5 * (1 / ‖x - RR x_1‖ ^ 2 * u x ^ 2) + ve x_1 x * u x ^ 2)
  --> ⊢ 0.99928 * ((ee * ∫ (x : Space), u x ^ 2) - 9e-5 * ∫ (x : Space), u x ^ 2) - 9e-4 * ∫ (x : Space), u x ^ 2 ≤ ((∫ (x : Space), gradSq u x) / 2 + ∫ (x : Space), ∑ i ∈ range 9, ve i x * u x ^ 2) + …
  simp (disch:=intros; fun_prop) only [integral_const_mul,integral_sub,integral_finsetSum,integral_add] at b ⊢
  --> b : (0.99928 * ∫ (a : Space), vt a * u a ^ 2) - 9e-4 * ∫ (a : Space), u a ^ 2 ≤ ∑ x ∈ range 9, ((1e-5 * ∫ (a : Space), 1 / ‖a - RR x‖ ^ 2 * u a ^ 2) + ∫ (a : Space), ve x a * u a ^ 2)
  --> ⊢ … ≤ ((∫ (x : Space), gradSq u x) / 2 + ∑ i ∈ range 9, ∫ (a : Space), ve i a * u a ^ 2) + …
  simp only [sum_add_distrib,←mul_sum,sum_const,card_range,nsmul_eq_mul] at b c ⊢
  --> b : … ≤ (1e-5 * ∑ i ∈ range 9, ∫ (a : Space), 1 / ‖a - RR i‖ ^ 2 * u a ^ 2) + ∑ x ∈ range 9, ∫ (a : Space), ve x a * u a ^ 2
  --> c : ∑ i ∈ range 9, ∫ (x : Space), 1 / ‖x - RR i‖ ^ 2 * u x ^ 2 ≤ 4 * (↑9 * ∫ (x : Space), gradSq u x)
  --> ⊢ … ≤ … + 0.99928 * ∑ i ∈ range 2, (∫ (x : Space), ff i x * u x) ^ 2
  push_cast at c; /-> c : ∑ i ∈ range 9, ∫ (x : Space), 1 / ‖x - RR i‖ ^ 2 * u x ^ 2 ≤ 4 * (9 * ∫ (x : Space), gradSq u x) -/ linarith
lemma K0 (s) : KK 0 s=GG 0 s := sum_congr rfl fun k _=>by
  --> ⊢ kc k 0 * Real.exp (-ka k 0 * s) = CC 0 k * Real.exp (-AA 0 k * s)
  have := Apos 0 k
  --> this : 0 < AA 0 k
  simp only [kc,ka,add_zero,one_div_one_div]; /-> ⊢ CC 0 k * √(1 / AA 0 k) ^ 3 / √(1 / AA 0 k) ^ 3 * Real.exp (-AA 0 k * s) = CC 0 k * Real.exp (-AA 0 k * s) -/ rw [mul_div_cancel_right₀ _ (by positivity)]
lemma ons (H:Lo.Facts) (C:∀k<NN 0,0 ≤ CC 0 k) (x:Config 12) (hx:∀i j,i≠j→x i≠x j) : ∑i,∑a∈range 9,ve a (x i)+(enuc-eself/2-6*GG 0 0) ≤ (molecule 12 6 nuclei).potential x := by
  have P (k) (hk:k∈range (NN 0)) : PosKernel fun p q:Space×ℝ=>kc k (|p.2|+|q.2|)*Real.exp (-ka k (|p.2|+|q.2|)*‖p.1-q.1‖^2) := by
    have a := Apos 0 k
    --> a : 0 < AA 0 k
    have c := C k (mem_range.1 hk)
    --> c : 0 ≤ CC 0 k
    have := (posKernel_cloud_overlap (X:=Space×ℝ) Prod.fst (s:=fun p=>1/AA 0 k/2+|p.2|) (by intro; positivity)).const_mul (show 0 ≤ CC 0 k*√(1/AA 0 k)^3 by positivity)
    --> this : PosKernel fun x y => CC 0 k * √(1 / AA 0 k) ^ 3 * (Real.exp (-‖x.1 - y.1‖ ^ 2 / (1 / AA 0 k / 2 + |x.2| + (1 / AA 0 k / 2 + |y.2|))) / √(1 / AA 0 k / 2 + |x.2| + (1 / AA 0 k / 2 + |y.2|)) ^ 3)
    have e (u v w:ℝ) : u/2+v+(u/2+w)=u+(v+w) := by ring
    simp only [e] at this
    --> this : PosKernel fun x y => CC 0 k * √(1 / AA 0 k) ^ 3 * (Real.exp (-‖x.1 - y.1‖ ^ 2 / (1 / AA 0 k + (|x.2| + |y.2|))) / √(1 / AA 0 k + (|x.2| + |y.2|)) ^ 3)
    refine (congrArg PosKernel ?_).mp this
    --> ⊢ (fun x y => CC 0 k * √(1 / AA 0 k) ^ 3 * (Real.exp (-‖x.1 - y.1‖ ^ 2 / (1 / AA 0 k + (|x.2| + |y.2|))) / √(1 / AA 0 k + (|x.2| + |y.2|)) ^ 3)) = …
    funext p q; unfold kc ka; /-> p q : Space × ℝ  ⊢ CC 0 k * √(1 / AA 0 k) ^ 3 * (Real.exp (-‖p.1 - q.1‖ ^ 2 / (1 / AA 0 k + (|p.2| + |q.2|))) / √(1 / AA 0 k + (|p.2| + |q.2|)) ^ 3) = CC 0 k * √(1 / AA 0 k) ^ 3 / √(1 / AA 0 k + (|p.2| + |q.2|)) ^ 3 * Real.exp (-(1 / (1 / AA 0 k + (|p.2| + |q.2|))) * ‖p.1 - q.1‖ ^ 2) -/ ring_nf
  have Q : PosKernel fun p q:Space×ℝ=>KK (|p.2|+|q.2|) (‖p.1-q.1‖^2) := by unfold KK; apply PosKernel.sum; /-> ⊢ ∀ a ∈ range (NN 0), PosKernel fun x y => kc a (|x.2| + |y.2|) * Real.exp (-ka a (|x.2| + |y.2|) * ‖x.1 - y.1‖ ^ 2) -/ exact P
  have o := Q.onsager (fun i=>(x i,0)) (range 9×ˢrange 6) (fun p=>CC (70+p.1) p.2) (fun p=>(RR p.1,AA (70+p.1) p.2))
  have d (a b) : ‖RR a-RR b‖^2=∑k∈range 3,(XX a k-XX b k)^2 := by simp [nsq,RRk,sum_range_succ]
  simp only [sum_product,abs_zero,zero_add,abs_of_pos (Apos _ _),K0,d,sub_self,norm_zero,zero_pow two_ne_zero] at o
  --> o : ∑ x_1, (∑ x_2 ∈ range 9, ∑ x_3 ∈ range 6, CC (70 + x_2) x_3 * KK (AA (70 + x_2) x_3) (‖x x_1 - RR x_2‖ ^ 2) - GG 0 0 / 2) - (∑ x ∈ range 9, ∑ x_1 ∈ range 6, ∑ x_2 ∈ range 9, ∑ x_3 ∈ range 6, CC (70 + x) x_1 * KK (AA (70 + x) x_1 + AA (70 + x_2) x_3) (∑ x_4 ∈ range 3, (XX x x_4 - XX x_2 x_4) ^ 2) * CC (70 + x_2) x_3) / 2 ≤ ∑ x_1, ∑ x_2 < x_1, GG 0 (‖x x_1 - x x_2‖ ^ 2)
  have o' : ∑i,(∑a∈range 9,Vs a (x i)-GG 0 0/2)-eself/2 ≤ ∑i,∑j∈Iio i,1/‖x i-x j‖ := o.trans (sum_le_sum fun i _=>sum_le_sum fun j hj=>r1 H 0 (by simp) (norm_sub_pos_iff.2 (hx i j (mem_Iio.1 hj).ne')))
  have n (y:Space) : (nuclei.map fun n=>n.1/‖y-n.2‖).sum=∑a∈range 9,ZZ a/‖y-RR a‖ := by
    rw [nuc,sum_nucleiOf]; /-> ⊢ ∑ a ∈ range 6, (ZZ a, !₂[XX a 0, XX a 1, XX a 2]).1 / ‖y - (ZZ a, !₂[XX a 0, XX a 1, XX a 2]).2‖ = ∑ a ∈ range 9, ZZ a / ‖y - RR a‖ -/ simp [sum_range_succ,ZZ,RR]
  simp only [molecule,coulomb,n,nucE,ve,sum_sub_distrib,sum_const,card_univ,Fintype.card_fin,nsmul_eq_mul] at o' ⊢
  --> o' : ∑ x_1, ∑ a ∈ range 9, Vs a (x x_1) - ↑12 * (GG 0 0 / 2) - eself / 2 ≤ ∑ i, ∑ j < i, 1 / ‖x i - x j‖
  --> ⊢ ∑ x_1, ∑ x_2 ∈ range 9, Vs x_2 (x x_1) - ∑ x_1, ∑ x_2 ∈ range 9, ZZ x_2 / ‖x x_1 - RR x_2‖ + (enuc - eself / 2 - 6 * GG 0 0) ≤ ∑ x_1, ∑ j < x_1, 1 / ‖x x_1 - x j‖ - ∑ x_1, ∑ a ∈ range 9, ZZ a / ‖x x_1 - RR a‖ + enuc
  push_cast at o'; /-> o' : ∑ x_1, ∑ a ∈ range 9, Vs a (x x_1) - 12 * (GG 0 0 / 2) - eself / 2 ≤ ∑ i, ∑ j < i, 1 / ‖x i - x j‖ -/ linarith
lemma lower (B:Bx.Facts) (H:Lo.Facts) (C:∀k<NN 0,0 ≤ CC 0 k) : elo ≤ quantity := by
  have R := regular_molecule 12 6 nuclei
  --> R : Regular (molecule 12 6 nuclei)
  refine R.le_groundEnergy_iff_states.2 fun ψ ⟨s,c,p,n⟩=>?_
  --> ψ : (Fin 12 → Space) → ℝ;  x✝ : (molecule 12 6 nuclei).IsState ψ;  s : ContDiff ℝ (↑⊤) ψ
  --> c : HasCompactSupport ψ;  p : (molecule 12 6 nuclei).Allowed ψ
  --> n : ∫ (x : Fin 12 → Space), ψ x ^ 2 = 1  ⊢ elo ≤ (molecule 12 6 nuclei).energy ψ
  have t : Test ψ := ⟨s,c⟩
  have W := R.weight
  --> W : Weight (molecule 12 6 nuclei).potential
  have f (s) := filling_squares (up:=6) s (by simp) p t (by fun_prop) (fun a ha=>(tf a).rapid) (fun a ha=>by norm_num) (twob B H)
  --> f : ∀ (s : ℕ), (↑(spinCount 12 6 s) * (0.99928 * (ee - 9e-5) - 9e-4) - ∑ a ∈ range 2, 0.99928 * ∫ (y : Space), ff a y ^ 2) * ∫ (x : Config 12), ψ x ^ 2 ≤ ∑ i with spin 6 i = s, ((∫ (x : Config 12), gradSqOf i ψ x) / 2 + ∫ (x : Config 12), (∑ a ∈ range 9, ve a (x i)) * ψ x ^ 2)
  have F := add_spins (f 0) (f 1)
  --> F : ((↑(spinCount 12 6 0) * (0.99928 * (ee - 9e-5) - 9e-4) - ∑ a ∈ range 2, 0.99928 * ∫ (y : Space), ff a y ^ 2) * ∫ (x : Config 12), ψ x ^ 2) + (↑(spinCount 12 6 1) * (0.99928 * (ee - 9e-5) - 9e-4) - ∑ a ∈ range 2, 0.99928 * ∫ (y : Space), ff a y ^ 2) * ∫ (x : Config 12), ψ x ^ 2 ≤ ∑ i, ((∫ (x : Config 12), gradSqOf i ψ x) / 2 + ∫ (x : Config 12), (∑ a ∈ range 9, ve a (x i)) * ψ x ^ 2)
  have I (i:Fin 12) : Integrable fun x:Config 12=>(∑a∈range 9,ve a (x i))*ψ x^2 := by unfold ve; /-> ⊢ Integrable (fun x => (∑ a ∈ range 9, (Vs a (x i) - ZZ a / ‖x i - RR a‖)) * ψ x ^ 2) volume -/ fun_prop
  have J := integrable_finsetSum univ fun i _=>I i
  --> J : Integrable (fun a => ∑ i, (∑ a_1 ∈ range 9, ve a_1 (a i)) * ψ a ^ 2) volume
  have o : ∫x,(∑i,(∑a∈range 9,ve a (x i))*ψ x^2+(enuc-eself/2-6*GG 0 0)*ψ x^2) ≤ ∫x,(molecule 12 6 nuclei).potential x*ψ x^2 := by
    refine integral_mono_ae (J.add (by fun_prop)) (by fun_prop) ?_
    --> ⊢ (fun x => …) ≤ᵐ[volume] fun x => …
    filter_upwards [ae_distinct] with x hx
    --> x : Fin 12 → Space;  hx : ∀ (i j : Fin 12), i ≠ j → x i ≠ x j
    --> ⊢ ∑ i, (∑ a ∈ range 9, ve a (x i)) * ψ x ^ 2 + (enuc - eself / 2 - 6 * GG 0 0) * ψ x ^ 2 ≤ (molecule 12 6 nuclei).potential x * ψ x ^ 2
    rw [←sum_mul,←add_mul]; /-> ⊢ (∑ i, ∑ a ∈ range 9, ve a (x i) + (enuc - eself / 2 - 6 * GG 0 0)) * ψ x ^ 2 ≤ … -/ exact mul_le_mul_of_nonneg_right (ons H C x hx) (sq_nonneg _)
  rw [integral_add J (by fun_prop),integral_finsetSum _ fun i _=>I i,integral_const_mul,n] at o
  --> o : (∑ i, ∫ (a : Config 12), (∑ a_1 ∈ range 9, ve a_1 (a i)) * ψ a ^ 2) + (enuc - eself / 2 - 6 * GG 0 0) * 1 ≤ …
  simp only [fnorm,←mul_sum] at F
  --> F : ((… - 0.99928 * ∑ i ∈ range 2, nrm i) * ∫ (x : Config 12), ψ x ^ 2) + (… - 0.99928 * ∑ i ∈ range 2, nrm i) * ∫ (x : Config 12), ψ x ^ 2 ≤ …
  rw [energy_eq W t.trial,elo]
  --> ⊢ enuc - eself / 2 - 6 * GG 0 0 - 12 * 9e-4 + 0.99928 * (12 * (ee - 9e-5) - 2 * ∑ i ∈ range 2, nrm i) ≤ ∑ i, (∫ (x : Config 12), gradSqOf i ψ x) / (2 * (molecule 12 6 nuclei).mass i) + ∫ (x : Fin 12 → Space), (molecule 12 6 nuclei).potential x * ψ x ^ 2
  rw [n,sum_add_distrib,show spinCount 12 6 0=6 from rfl,show spinCount 12 6 1=6 from rfl] at F
  --> F : (↑6 * (0.99928 * (ee - 9e-5) - 9e-4) - 0.99928 * ∑ i ∈ range 2, nrm i) * 1 + (↑6 * (0.99928 * (ee - 9e-5) - 9e-4) - 0.99928 * ∑ i ∈ range 2, nrm i) * 1 ≤ ∑ x, (∫ (x_1 : Config 12), gradSqOf x ψ x_1) / 2 + ∑ x, ∫ (x_1 : Config 12), (∑ a ∈ range 9, ve a (x_1 x)) * ψ x_1 ^ 2
  simp only [show ∀i,(molecule 12 6 nuclei).mass i=1 from fun _=>rfl,mul_one]
  --> ⊢ … ≤ ∑ x, (∫ (x_1 : Config 12), gradSqOf x ψ x_1) / 2 + …
  push_cast at F; /-> F : (6 * (0.99928 * (ee - 9e-5) - 9e-4) - 0.99928 * ∑ i ∈ range 2, nrm i) * 1 + (6 * (0.99928 * (ee - 9e-5) - 9e-4) - 0.99928 * ∑ i ∈ range 2, nrm i) * 1 ≤ … -/ linarith
end
end

-- Module Main
def Main.Facts : Prop :=
  (((-(31.998 : ℝ)) ≤ (Numerics.«elo»)) ∧ ((Numerics.«eup») < (-(24.4029 : ℝ)))) ∧
  True
theorem Facts.Nu (h : _root_.Facts) : Nu.Facts :=
  ⟨h.1, trivial⟩
theorem Facts.Up (h : _root_.Facts) : Up.Facts :=
  ⟨h.2.1, h.2.2.1, trivial⟩
theorem Facts.Bx (h : _root_.Facts) : Bx.Facts :=
  ⟨h.2.2.2.1, h.2.2.2.2.1, h.2.2.2.2.2.1, h.2.2.2.2.2.2.1, trivial⟩
theorem Facts.Lo (h : _root_.Facts) : Lo.Facts := …  -- left out, as it's much like another proof
theorem Facts.Main (h : _root_.Facts) : Main.Facts :=
  ⟨h.2.2.2.2.2.2.2.2.2.2.2.2.2.2.2.1, trivial⟩
section
theorem main : Facts → Claim (-31.998) ∧ ¬Claim (-24.4029) := fun h =>
  ⟨le_trans h.Main.1.1 (lower h.Bx h.Lo h.Lo.2.2.2.2.2.1),not_le.2 ((upper h.Up).trans_lt h.Main.1.2)⟩
end
```
